# Tunnelling in a deep optical lattice: bounds proved in Lean

## Problem

I want a rigorous lower bound on the width of the lowest band of an atom in a deep one-dimensional optical lattice. The Hamiltonian is H = −d²/dx² + 30 sin²x. Lengths are in units of the inverse wavenumber of the laser, and energies in units of its recoil energy. The width is the band's energy at the edge of the Brillouin zone minus that at its centre. It's very nearly four times the hopping amplitude of the Hubbard model that describes such atoms, and the same equation gives the charge dispersion of a transmon qubit. The known value, from my own plane-wave calculation, is 0.001851534198600.

Please use the ground-state representation, as in Kirsch and Simon's comparison theorems for spectral gaps, so that you bound the width directly and not as the difference of two nearly equal energies. I'd like the tightest bound that this approach can give.

## Result

The exact value is 0.001851534198599909764764426503729547920261948934251521672082698036213779764672… The proved lower and upper bounds agree to 1350001 decimal places. The bounds differ by 5.4e-1350000 of the upper one. The known value quoted above is only approximate. The proof may go beyond the method asked for, which alone could give a much weaker bound.

## The claim in Lean 4

```lean
import Mathlib

open MeasureTheory

/-- The lattice's depth, in recoil energies. -/
noncomputable def depth : ℝ := 30

/-- `ψ` is a Bloch wave of quasimomentum `k`, normalised over one period of the lattice. -/
def IsBloch (k : ℝ) (ψ : ℝ → ℂ) : Prop :=
  ContDiff ℝ (⊤ : ℕ∞) ψ ∧ (∀ x, ψ (x + Real.pi) = Complex.exp (Complex.I * k * Real.pi) * ψ x) ∧
    ∫ x in 0..Real.pi, ‖ψ x‖ ^ 2 = 1

noncomputable def energy (ψ : ℝ → ℂ) : ℝ :=
  ∫ x in 0..Real.pi, (‖deriv ψ x‖ ^ 2 + depth * Real.sin x ^ 2 * ‖ψ x‖ ^ 2)

/-- The lowest band's energy at quasimomentum `k`. -/
noncomputable def band (k : ℝ) : ℝ :=
  sInf (energy '' {ψ | IsBloch k ψ})

/-- The band rises by at least `bound` from the centre of the Brillouin zone to its edge. -/
def Claim (bound : ℝ) : Prop :=
  bound ≤ band 1 - band 0
```

## Numerical facts

These assertions were checked in ball arithmetic. The proof assumes them, as the proposition `Facts` about exact real numbers, with their definitions in the namespace `Numerics`. A body of `...` stands for an array in the certificate.

```python
# Facts for the width of the lowest band of -d²/dx² + depth sin²x, with depth = 4 hop / scale. See solver/README.md.
# Parity p = 0 is the weight's u, at energy e. Parity p = 1 is the test function's numerator v, at e + width.
bits = 16384

scale = real(2)
hop = real(15)
modes = 146864  # u and v are sums of cos((2n + p) x) with n <= modes.
few = 61  # The modes that show that they are positive.
steps = 78093  # The modes that need long numbers.
block = 222  # Steps in a block. A segment has 16 blocks.
segments = 22
limbs = 571
lead = 16  # Leading zero limbs of a checkpoint, which leave it room to grow.
accuracy = 4484620
delta = 1 / real(2) ** accuracy  # The local energies are constant to within this.
odd = real(1915474) / 1000000  # The odd sector's supersolution is sin x exp(-odd sin²x).

# A long number is the sum of limb(j) t^j over j < limbs. Its limbs' absolute values add up to at most G.
B = real(2) ** 8128
t = 1 / B
G = B * 1048576

# The limbs of scale * width.
def width(j: Nat) -> Real:
    return (((((((((real(0) if j < 1 else
real(218960860202612184583821…(2445 characters))) if j < 2 else
(real(197941651548465984349478…(2447 characters)) if j < 3 else
real(402375665957486958478984…(2446 characters)))) if j < 4 else
((real(178492428331195446799675…(2446 characters)) if j < 5 else
# Left out here: 2 repetitive lines.

real(370161888789312734194012…(2447 characters))))) if j < 8 else
(((real(576770275299699324415699…(2447 characters)) if j < 9 else
# Left out here: 7 repetitive lines.

real(298102519075789808837072…(2447 characters))))))) if j < 17 else
((((real(954244588181874203463618…(2446 characters)) if j < 18 else
# Left out here: 15 repetitive lines.

real(718186542949479377394522…(2446 characters)))))))) if j < 34 else
(((((real(553584870523246226801820…(2447 characters)) if j < 35 else
# Left out here: 24 repetitive lines.

real(371569223398696809407458…(2447 characters)))))) if j < 60 else
# Left out here: 8 repetitive lines.

real(295268240508620702756742…(2447 characters))))))))) if j < 69 else
((((((real(143792874189661031089299…(2447 characters)) if j < 70 else
# Left out here: 67 repetitive lines.

real(506101369037621888634593…(2446 characters)))))))))) if j < 138 else
(((((((real(798513942647496798468466…(2446 characters)) if j < 139 else
# Left out here: 137 repetitive lines.

real(423208811967274707779500…(2447 characters))))))))))) if j < 277 else
((((((((real(528496734557762587450080…(2447 characters)) if j < 278 else
# Left out here: 278 repetitive lines, which define word.

def start(g: Nat) -> Nat: ...
def size(s: Nat) -> Nat: ...  # The limbs that segment s uses.

@table(start(2 * segments + 1))
def stored(i: Nat) -> Real:
    return sum(word(127 * i + k) * real(2) ** (64 * k) for k in range(127))

def datum(g: Nat, j: Nat) -> Real:
    return stored(start(g) + j) if start(g) + j < start(g + 1) else 0

# z = scale (depth / 2 - energy).
def zLimb(p: Nat, j: Nat) -> Real:
    return datum(0, j) - p * width(j)

@table(2)
def z(p: Nat) -> Real:
    return sum(zLimb(p, j) * t ** j for j in range(limbs))

assert 0 < scale and 0 < few and few <= modes + 1 and steps <= modes and block <= 256 and 0 < limbs and all(size(s) <= limbs for s in range(segments))
assert 8 * odd + 4 * odd ** 2 <= 4 * hop / scale and (2 * hop - z(1)) / scale <= 1 + 6 * odd

# ---- The trial functions. Their amplitudes solve the plane-wave recurrence exactly, from the top mode down.

@table(2, modes + 2)
def down(p: Nat, i: Nat) -> Real:
    return real(0) if i == 0 else real(1) if i == 1 else (scale * (2 * real(modes + 2 - i) + p) ** 2 + z(p)) * down(p, i - 1) - hop ** 2 * down(p, i - 2)

def y(p: Nat, n: Nat) -> Real:
    return down(p, modes + 1 - n)

def amp(p: Nat, n: Nat) -> Real:
    return ((1 + real(p)) / 2 if n == 0 else 1) * (hop ** n * y(p, n))

# cos((2n + p) x) is the sum of cheb(p, n, j) cos(x)^(2j + p).
@table(2, few, few)
def cheb(p: Nat, n: Nat, j: Nat) -> Real:
    return ((real(1) if j == 0 else 0) if n == 0
        else (-1 - 2 * real(p) if j == 0 else 2 + 2 * real(p) if j == 1 else 0) if n == 1
        else (0 if j == 0 else 4 * cheb(p, n - 1, j - 1)) - 2 * cheb(p, n - 1, j) - cheb(p, n - 2, j))

def series(p: Nat, j: Nat) -> Real:
    return sum(amp(p, n) * cheb(p, n, j) for n in range(few))

# A lower bound on u, and on v / cos x.
@table(2)
def least(p: Nat) -> Real:
    return series(p, 0) - sum(abs(amp(p, few + n)) * (2 * real(few + n) + 1) for n in range(modes + 1 - few))

assert all(0 < least(p) and all(0 <= series(p, j) for j in range(few)) for p in range(2))

# ---- Long arithmetic. It remains to show that the lowest mode's equation nearly holds, which takes more than 16384 bits.
# The proof holds for any function carry. This one rounds to the nearest whole number, which keeps every limb exact.

def whole(k: Nat, n: Nat, x: Real) -> Nat:
    return n if k == 0 else whole(k // 2, n if x < n + k else n + k, x)

# Drops the whole part and multiplies by 2^63, 2^k times over. A shallow recursion spares the allocator.
def fraction(k: Nat, x: Real) -> Real:
    return (x - whole(4611686018427387904, 0, x)) * 9223372036854775808 if k == 0 else fraction(k - 1, fraction(k - 1, x))

def carry(a: Real, b: Real) -> Real:
    x = a * t + (real(whole(2 ** 62, 0, 16 * t * t * b + 2 ** 62)) - 2 ** 62 + 8) / 16
    return x - fraction(1, fraction(7, 2 * t * x + 2 ** 62)) / 2 ** 63

# The powers of z, by doubling.
def power0(p: Nat, k: Nat, j: Nat) -> Real:
    return (real(1) if j == 0 else 0) if k == 0 else zLimb(p, j)

@table(2, min(2, block + 1 - 1), limbs + 1)
def more0Raw(p: Nat, k: Nat, j: Nat) -> Real:
    return sum(power0(p, 1, h) * power0(p, k, j - h) for h in range(j + 1)) if j < limbs else 0
@table(2, min(2, block + 1 - 1), limbs + 1)
def more0Carry(p: Nat, k: Nat, j: Nat) -> Real:
    return carry(more0Raw(p, k, j), more0Raw(p, k, j + 1)) if 0 < j and j < limbs else 0
@table(2, min(2, block + 1 - 1), limbs)
def more0(p: Nat, k: Nat, j: Nat) -> Real:
    return more0Raw(p, k, j) + more0Carry(p, k, j + 1) - B * more0Carry(p, k, j)
def power1(p: Nat, k: Nat, j: Nat) -> Real:
    return power0(p, k, j) if k <= 1 else more0(p, k - 1, j)

# Left out here: 84 repetitive lines, which define more1Raw, more1Carry, more1, power2, more2Raw, more2Carry, more2, power3, more3Raw, more3Carry, more3, power4 and more.

def powerAt(l: Nat, p: Nat, k: Nat, j: Nat) -> Real:
    return power0(p, k, j) if l == 0 else power1(p, k, j) if l == 1 else power2(p, k, j) if l == 2 else power3(p, k, j) if l == 3 else power4(p, k, j) if l == 4 else power5(p, k, j) if l == 5 else power6(p, k, j) if l == 6 else power7(p, k, j) if l == 7 else power8(p, k, j)

@table(9)
def powerError(l: Nat) -> Real:
    return 0 if l == 0 else t ** limbs * G ** 2 + powerError(l - 1) * (2 * G + powerError(l - 1))

assert all(sum(abs(powerAt(l, p, k, j)) for j in range(limbs)) <= G for l in range(9) for p in range(2) for k in range(min(2 ** l, block) + 1))

@table(2, block + 1, limbs)
def power(p: Nat, k: Nat, j: Nat) -> Real:
    return powerAt(8, p, k, j)

# Transfer matrices, as polynomials in z, by doubling. At level l, matrix i leads from mode(2^l (i + 1)) down to mode(2^l i).
def mode(i: Nat) -> Nat:
    return min(i * block // 256, steps)

def poly0(p: Nat, i: Nat, r: Nat, c: Nat, k: Nat) -> Real:
    return (real(0) if 1 < k
        else (real(1) if r == c and k == 0 else 0) if mode(i + 1) == mode(i)
        else (scale * (2 * real(mode(i + 1)) + p) ** 2 if k == 0 else 1) if r == 0 and c == 0
        else real(0) if k == 1 or r == c else -hop ** 2 if r == 0 else 1)

@table(2, 2048 * segments, 2, 2, 3)
def product0(p: Nat, i: Nat, r: Nat, c: Nat, k: Nat) -> Real:
    return sum(poly0(p, 2 * i, r, 0, h) * poly0(p, 2 * i + 1, 0, c, k - h) for h in range(k + 1)) + sum(poly0(p, 2 * i, r, 1, h) * poly0(p, 2 * i + 1, 1, c, k - h) for h in range(k + 1))
def poly1(p: Nat, i: Nat, r: Nat, c: Nat, k: Nat) -> Real:
    return 0 if 2 < k else product0(p, i, r, c, k)

# Left out here: 42 repetitive lines, which define product1, poly2, product2, poly3, product3, poly4, product4, poly5, product5, poly6, product6, poly7 and more.

def polyAt(l: Nat, p: Nat, i: Nat, r: Nat, c: Nat, k: Nat) -> Real:
    return poly0(p, i, r, c, k) if l == 0 else poly1(p, i, r, c, k) if l == 1 else poly2(p, i, r, c, k) if l == 2 else poly3(p, i, r, c, k) if l == 3 else poly4(p, i, r, c, k) if l == 4 else poly5(p, i, r, c, k) if l == 5 else poly6(p, i, r, c, k) if l == 6 else poly7(p, i, r, c, k) if l == 7 else poly8(p, i, r, c, k)

@table(2, 16 * segments, 2, 2, 257)
def coef(p: Nat, b: Nat, r: Nat, c: Nat, k: Nat) -> Real:
    return polyAt(8, p, b, r, c, k)

# Each block's matrix, as long numbers.
@table(2, 16 * segments, 2, 2, limbs + 1)
def entryRaw(p: Nat, b: Nat, r: Nat, c: Nat, j: Nat) -> Real:
    return sum(coef(p, b, r, c, k) * power(p, k, j) for k in range(block + 1)) if j < size(b // 16) else 0
@table(2, 16 * segments, 2, 2, limbs + 1)
def entryCarry(p: Nat, b: Nat, r: Nat, c: Nat, j: Nat) -> Real:
    return carry(entryRaw(p, b, r, c, j), entryRaw(p, b, r, c, j + 1)) if 0 < j and j < size(b // 16) else 0
@table(2, 16 * segments, 2, 2, limbs)
def entry(p: Nat, b: Nat, r: Nat, c: Nat, j: Nat) -> Real:
    return entryRaw(p, b, r, c, j) + entryCarry(p, b, r, c, j + 1) - B * entryCarry(p, b, r, c, j)

assert all(sum(abs(entry(p, b, r, c, j)) for j in range(limbs)) <= G and sum(abs(coef(p, b, r, c, k)) for k in range(block + 1)) <= G
    and all(coef(p, b, r, c, block + 1 + k) == 0 for k in range(256 - block))
    for b in range(16 * segments) for p in range(2) for r in range(2) for c in range(2))

# Checkpoint s is nearly parallel to (y(n), y(n + 1)) at n = mode(4096 s). For s = 0 that is the lowest mode's equation.
@table(2, segments + 1, 2, limbs)
def mark(p: Nat, s: Nat, c: Nat, j: Nat) -> Real:
    return ((((2 - real(p)) * hop ** 2 if j == 0 else 0) if c == 0 else zLimb(p, j) + (p * (scale - hop) if j == 0 else 0)) if s == 0
        else real(0) if j < lead else (real(1) if j == lead else 0) if c == 0 else datum(2 * s + p - 1, j - lead))

# Each segment takes its upper checkpoint down through its 16 blocks.
def state16(p: Nat, s: Nat, r: Nat, j: Nat) -> Real:
    return mark(p, s + 1, r, j)

@table(2, segments, 2, limbs + 1)
def state15Raw(p: Nat, s: Nat, r: Nat, j: Nat) -> Real:
    return sum(entry(p, 16 * s + 15, r, 0, h) * state16(p, s, 0, j - h) for h in range(j + 1)) + sum(entry(p, 16 * s + 15, r, 1, h) * state16(p, s, 1, j - h) for h in range(j + 1)) if j < size(s) else 0
@table(2, segments, 2, limbs + 1)
def state15Carry(p: Nat, s: Nat, r: Nat, j: Nat) -> Real:
    return carry(state15Raw(p, s, r, j), state15Raw(p, s, r, j + 1)) if 0 < j and j < size(s) else 0
@table(2, segments, 2, limbs)
def state15(p: Nat, s: Nat, r: Nat, j: Nat) -> Real:
    return state15Raw(p, s, r, j) + state15Carry(p, s, r, j + 1) - B * state15Carry(p, s, r, j)

# Left out here: 150 repetitive lines, which define state14Raw, state14Carry, state14, state13Raw, state13Carry, state13, state12Raw, state12Carry, state12, state11Raw, state11Carry, state11 and more.

def stateAt(l: Nat, p: Nat, s: Nat, r: Nat, j: Nat) -> Real:
    return state0(p, s, r, j) if l == 0 else state1(p, s, r, j) if l == 1 else state2(p, s, r, j) if l == 2 else state3(p, s, r, j) if l == 3 else state4(p, s, r, j) if l == 4 else state5(p, s, r, j) if l == 5 else state6(p, s, r, j) if l == 6 else state7(p, s, r, j) if l == 7 else state8(p, s, r, j) if l == 8 else state9(p, s, r, j) if l == 9 else state10(p, s, r, j) if l == 10 else state11(p, s, r, j) if l == 11 else state12(p, s, r, j) if l == 12 else state13(p, s, r, j) if l == 13 else state14(p, s, r, j) if l == 14 else state15(p, s, r, j) if l == 15 else state16(p, s, r, j)

assert all(sum(abs(stateAt(k, p, s, r, j)) for j in range(limbs)) <= G for k in range(17) for s in range(segments) for p in range(2) for r in range(2))

# The cross product of the result with the next checkpoint.
@table(2, segments, limbs + 1)
def crossRaw(p: Nat, s: Nat, j: Nat) -> Real:
    return sum(stateAt(0, p, s, 0, h) * mark(p, s, 1, j - h) for h in range(j + 1)) - sum(stateAt(0, p, s, 1, h) * mark(p, s, 0, j - h) for h in range(j + 1)) if j < limbs else 0
@table(2, segments, limbs + 1)
def crossCarry(p: Nat, s: Nat, j: Nat) -> Real:
    return carry(crossRaw(p, s, j), crossRaw(p, s, j + 1)) if 0 < j and j < limbs else 0
@table(2, segments, limbs)
def cross(p: Nat, s: Nat, j: Nat) -> Real:
    return crossRaw(p, s, j) + crossCarry(p, s, j + 1) - B * crossCarry(p, s, j)

# ---- The error budget. The recurrence conserves the Wronskian with y, so only rounding changes it.

def marked(p: Nat, s: Nat, c: Nat) -> Real:
    return sum(mark(p, s, c, j) * t ** j for j in range(limbs))

def wronskian(p: Nat, n: Nat, a: Real, b: Real) -> Real:
    return (hop ** 2) ** n * (a * y(p, n + 1) - b * y(p, n))

def weight(p: Nat, n: Nat) -> Real:
    return (hop ** 2) ** n * (abs(y(p, n + 1)) + abs(y(p, n)))

def rounding(s: Nat) -> Real:
    return t ** size(s) * G ** 2 + G * (t ** size(s) * G + powerError(8)) * G

def budget(p: Nat, s: Nat) -> Real:
    return scale * delta * least(p) / 2 * (segments + 1 - s) / (segments + 1) * marked(p, s, 0) / marked(p, 0, 0) * y(p, 0) / y(p, mode(4096 * s))

assert all(sum(abs(mark(p, s, c, j)) for j in range(limbs)) <= G for s in range(segments) for p in range(2) for c in range(2))
assert all(abs(wronskian(p, mode(4096 * segments), marked(p, segments, 0), marked(p, segments, 1))) <= budget(p, segments) for p in range(2))
assert all(abs(marked(p, s, 0)) * (budget(p, s + 1) + sum(2 * rounding(s) * weight(p, mode(256 * (16 * s + k))) for k in range(16)))
    + weight(p, mode(4096 * s)) * (abs(sum(cross(p, s, j) * t ** j for j in range(limbs))) + 2 * (t ** limbs * G ** 2))
    < abs(sum(stateAt(0, p, s, 0, j) * t ** j for j in range(limbs))) * budget(p, s) for s in range(segments) for p in range(2))
assert all(budget(p, 0) + abs(hop ** (modes + 1)) * (2 * real(modes + 1) + 1) <= scale * delta * least(p) for p in range(2))
```

The certificate's arrays, by value or by size: word: 1626489; start: 46; size = [561, 542, 520, 498, 475, 451, 426, 402, 377, 351, 326, 300, 274, 247, 221, 194, 167, 140, 113, 86, 59, 31].

## Proof

Comments that start with `-->` or `/->` are Lean's own output: what is new in the first goal and its hypotheses before the next tactic, apart from very long entries. In them, … is a subterm that hasn't changed since that goal or hypothesis was last shown.

```lean
noncomputable section
namespace Width
open Real Finset

/-! ## 1. The ground-state representation

For a positive periodic `u` of nearly constant local energy, `ψ = u f` turns `H - E₀` into the Dirichlet form
`∫ u² f'²`. The band's width is then the Poincaré constant of the weight `u²` for antiperiodic `f`. -/

abbrev Sm (f : ℝ → ℝ) := ContDiff ℝ (⊤ : ℕ∞) f

/-- Smooth, and periodic (`σ = 1`) or antiperiodic (`σ = -1`). -/
def Twisted (σ : ℝ) (f : ℝ → ℝ) := Sm f ∧ ∀ x, f (x + π) = σ * f x

def Ham (u : ℝ → ℝ) (x : ℝ) := -deriv (deriv u) x + depth * sin x ^ 2 * u x

/-- The quadratic form of `H - E`. -/
def quad (E : ℝ) (a : ℝ → ℝ) := ∫ x in 0..π, (deriv a x ^ 2 + (depth * sin x ^ 2 - E) * a x ^ 2)

def dens (u : ℝ → ℝ) (Γ : ℝ) (f : ℝ → ℝ) (x : ℝ) := u x ^ 2 * (deriv f x ^ 2 - Γ * f x ^ 2)

/-- `∫ u² f'² - Γ ∫ u² f²`. Neither the potential nor the ground-state energy appears. -/
def form (u : ℝ → ℝ) (Γ : ℝ) (f : ℝ → ℝ) := ∫ x in 0..π, dens u Γ f x

section
variable {u v f g : ℝ → ℝ} {σ k e E δ Γ Γ' W : ℝ}

lemma Sm.d (h : Sm f) : Sm (deriv f) := (contDiff_infty_iff_deriv.1 h).2
lemma Sm.at (h : Sm f) (x : ℝ) : HasDerivAt f (deriv f x) x := ((contDiff_infty_iff_deriv.1 h).1 x).hasDerivAt

lemma Twisted.d (h : Twisted σ f) : Twisted σ (deriv f) :=
  ⟨h.1.d, fun x => by rw [← deriv_comp_add_const, funext h.2, deriv_const_mul_field]⟩

lemma Twisted.pi (h : Twisted σ f) : f π = σ * f 0 := by simpa using h.2 0

lemma Twisted.div (h : Twisted σ f) (hu : Twisted 1 u) (h0 : ∀ x, 0 < u x) : Twisted σ fun x => f x / u x :=
  ⟨h.1.div hu.1 fun x => (h0 x).ne', fun x => by simp [h.2, hu.2, mul_div_assoc]⟩

lemma dens_cont (hu : Sm u) (Γ : ℝ) (hf : Sm f) : Continuous (dens u Γ f) := by
  have := hu.continuous; have := hf.continuous; have := hf.d.continuous
  --> this✝¹ : Continuous u;  this✝ : Continuous f;  this : Continuous (deriv f)
  unfold dens; /-> ⊢ Continuous fun x => u x ^ 2 * (deriv f x ^ 2 - Γ * f x ^ 2) -/ fun_prop

/-- Integrals can be compared up to a total derivative. -/
lemma by_parts {F F' : ℝ → ℝ} (hF : ∀ x, HasDerivAt F (F' x) x) (h0 : F π = F 0) (hf : Continuous f)
    (hg : Continuous g) (h : ∀ x, F' x ≤ g x - f x) : ∫ x in 0..π, f x ≤ ∫ x in 0..π, g x := by
  have := intervalIntegral.sub_le_integral_of_hasDeriv_right_of_le (φ := fun x => g x - f x) pi_pos.le
    (fun x _ => (hF x).continuousAt.continuousWithinAt) (fun x _ => (hF x).hasDerivWithinAt)
    (hg.sub hf).integrableOn_Icc fun x _ => h x
  --> this : F π - F 0 ≤ ∫ (y : ℝ) in 0..π, g y - f y
  rw [intervalIntegral.integral_sub (hg.intervalIntegrable _ _) (hf.intervalIntegrable _ _)] at this
  --> this : F π - F 0 ≤ (∫ (x : ℝ) in 0..π, g x) - ∫ (x : ℝ) in 0..π, f x
  linarith

/-- The ground-state representation, for a `u` whose local energy is within `δ` of `e`. -/
theorem representation (hu : Twisted 1 u) (h0 : ∀ x, 0 < u x) (he : ∀ x, |Ham u x - e * u x| ≤ δ * u x)
    (hσ : σ ^ 2 = 1) (hf : Twisted σ f) (Γ : ℝ) :
    form u Γ f ≤ quad (e + Γ - δ) (fun x => u x * f x) ∧ quad (e + Γ + δ) (fun x => u x * f x) ≤ form u Γ f := by
  have hF := fun x => ((hu.1.at x).fun_mul (hu.1.d.at x)).fun_mul ((hf.1.at x).fun_mul (hf.1.at x))
  --> hF : ∀ (x : ℝ), HasDerivAt (fun i => u i * deriv u i * (f i * f i)) ((deriv u x * deriv u x + u x * deriv (deriv u) x) * (f x * f x) + u x * deriv u x * (deriv f x * f x + f x * deriv f x)) x
  have hb : u π * deriv u π * (f π * f π) = u 0 * deriv u 0 * (f 0 * f 0) := by
    rw [hu.pi, hu.d.pi, hf.pi]; /-> ⊢ 1 * u 0 * (1 * deriv u 0) * (σ * f 0 * (σ * f 0)) = u 0 * deriv u 0 * (f 0 * f 0) -/ grind
  have hs : Sm fun x => u x * f x := hu.1.mul hf.1
  have := hu.1.continuous; have := hf.1.continuous; have := hs.d.continuous
  --> this✝¹ : Continuous u;  this✝ : Continuous f;  this : Continuous (deriv fun x => u x * f x)
  have hd := fun x => ((hu.1.at x).fun_mul (hf.1.at x)).deriv
  --> hd : ∀ (x : ℝ), deriv (fun i => u i * f i) x = deriv u x * f x + u x * deriv f x
  have hp := fun x => mul_nonneg (h0 x).le (sq_nonneg (f x))
  --> hp : ∀ (x : ℝ), 0 ≤ u x * f x ^ 2
  constructor
  --> ⊢ form u Γ f ≤ quad (e + Γ - δ) fun x => u x * f x
  · refine by_parts hF hb (dens_cont hu.1 Γ hf.1) (by fun_prop) fun x => ?_
    --> x : ℝ
    --> ⊢ (deriv u x * deriv u x + u x * deriv (deriv u) x) * (f x * f x) + u x * deriv u x * (deriv f x * f x + f x * deriv f x) ≤ deriv (fun x => u x * f x) x ^ 2 + (depth * sin x ^ 2 - (e + Γ - δ)) * (fun x => u x * f x) x ^ 2 - dens u Γ f x
    have := mul_le_mul_of_nonneg_left (abs_le.1 (he x)).1 (hp x)
    --> this : u x * f x ^ 2 * -(δ * u x) ≤ u x * f x ^ 2 * (Ham u x - e * u x)
    simp only [hd, dens, Ham] at this ⊢; /-> this : u x * f x ^ 2 * -(δ * u x) ≤ u x * f x ^ 2 * (-deriv (deriv u) x + depth * sin x ^ 2 * u x - e * u x)  ⊢ … ≤ (deriv u x * f x + u x * deriv f x) ^ 2 + (depth * sin x ^ 2 - (e + Γ - δ)) * (u x * f x) ^ 2 - u x ^ 2 * (deriv f x ^ 2 - Γ * f x ^ 2) -/ linarith
  --> ⊢ (quad (e + Γ + δ) fun x => u x * f x) ≤ form u Γ f
  · refine by_parts (fun x => (hF x).fun_neg) (by rw [hb]) (by fun_prop) (dens_cont hu.1 Γ hf.1) fun x => ?_
    --> x : ℝ
    --> ⊢ -((deriv u x * deriv u x + u x * deriv (deriv u) x) * (f x * f x) + u x * deriv u x * (deriv f x * f x + f x * deriv f x)) ≤ dens u Γ f x - (deriv (fun x => u x * f x) x ^ 2 + (depth * sin x ^ 2 - (e + Γ + δ)) * (fun x => u x * f x) x ^ 2)
    have := mul_le_mul_of_nonneg_left (abs_le.1 (he x)).2 (hp x)
    --> this : u x * f x ^ 2 * (Ham u x - e * u x) ≤ u x * f x ^ 2 * (δ * u x)
    simp only [hd, dens, Ham] at this ⊢; /-> this : u x * f x ^ 2 * (-deriv (deriv u) x + depth * sin x ^ 2 * u x - e * u x) ≤ u x * f x ^ 2 * (δ * u x)  ⊢ … ≤ u x ^ 2 * (deriv f x ^ 2 - Γ * f x ^ 2) - ((deriv u x * f x + u x * deriv f x) ^ 2 + (depth * sin x ^ 2 - (e + Γ + δ)) * (u x * f x) ^ 2) -/ linarith

lemma energy_sub {ψ : ℝ → ℂ} (h : IsBloch k ψ) (E : ℝ) :
    energy ψ - E = quad E (fun x => (ψ x).re) + quad E (fun x => (ψ x).im) := by
  obtain ⟨hd, hc⟩ := contDiff_infty_iff_deriv.1 h.1
  --> hd : Differentiable ℝ ψ;  hc : ContDiff ℝ (↑⊤) (deriv ψ)
  have := hc.continuous; have := h.1.continuous
  --> this✝ : Continuous (deriv ψ);  this : Continuous ψ
  have hr (x) : deriv (fun x => (ψ x).re) x = (deriv ψ x).re :=
    (Complex.reCLM.hasFDerivAt.comp_hasDerivAt x (hd x).hasDerivAt).deriv
  have hi (x) : deriv (fun x => (ψ x).im) x = (deriv ψ x).im :=
    (Complex.imCLM.hasFDerivAt.comp_hasDerivAt x (hd x).hasDerivAt).deriv
  conv_lhs => rw [← mul_one E, ← h.2.2, ← intervalIntegral.integral_const_mul]
  --> ⊢ energy ψ - ∫ (x : ℝ) in 0..π, E * ‖ψ x‖ ^ 2 = (quad E fun x => (ψ x).re) + quad E fun x => (ψ x).im
  simp only [energy, quad, hr, hi]
  --> ⊢ (∫ (x : ℝ) in 0..π, ‖deriv ψ x‖ ^ 2 + depth * sin x ^ 2 * ‖ψ x‖ ^ 2) - ∫ (x : ℝ) in 0..π, E * ‖ψ x‖ ^ 2 = (∫ (x : ℝ) in 0..π, (deriv ψ x).re ^ 2 + (depth * sin x ^ 2 - E) * (ψ x).re ^ 2) + ∫ (x : ℝ) in 0..π, (deriv ψ x).im ^ 2 + (depth * sin x ^ 2 - E) * (ψ x).im ^ 2
  rw [← intervalIntegral.integral_sub, ← intervalIntegral.integral_add]
  --> ⊢ ∫ (x : ℝ) in 0..π, … - E * ‖ψ x‖ ^ 2 = ∫ (x : ℝ) in 0..π, … + ((deriv ψ x).im ^ 2 + …)
  · congr 1; ext x; simp only [Complex.sq_norm, Complex.normSq_apply]; /-> x : ℝ  ⊢ (deriv ψ x).re * (deriv ψ x).re + (deriv ψ x).im * (deriv ψ x).im + depth * sin x ^ 2 * ((ψ x).re * (ψ x).re + (ψ x).im * (ψ x).im) - E * ((ψ x).re * (ψ x).re + (ψ x).im * (ψ x).im) = … -/ ring
  --> ⊢ IntervalIntegrable (fun x => (deriv ψ x).re ^ 2 + (depth * sin x ^ 2 - E) * (ψ x).re ^ 2) volume 0 π
  all_goals exact Continuous.intervalIntegrable (by fun_prop) _ _

lemma exists_bloch (hk : Complex.exp (Complex.I * k * π) = σ) (hf : Twisted σ f) (h0 : f 0 ≠ 0)
    (h : quad E f ≤ 0) : ∃ ψ, IsBloch k ψ ∧ energy ψ ≤ E := by
  have hn : 0 < ∫ x in 0..π, f x ^ 2 := intervalIntegral.integral_pos pi_pos (hf.1.continuous.pow 2).continuousOn
    (fun _ _ => sq_nonneg _) ⟨0, ⟨le_rfl, pi_pos.le⟩, by positivity⟩
  obtain ⟨c, hc⟩ : ∃ c, c ^ 2 = (∫ x in 0..π, f x ^ 2)⁻¹ := ⟨_, sq_sqrt (inv_pos.2 hn).le⟩
  have hb : IsBloch k fun x => (c * f x : ℝ) := by
    refine ⟨Complex.ofRealCLM.contDiff.comp (contDiff_const.mul hf.1), fun x => ?_, ?_⟩
    --> x : ℝ  ⊢ (fun x => ↑(c * f x)) (x + π) = Complex.exp (Complex.I * ↑k * ↑π) * (fun x => ↑(c * f x)) x
    · simp only [hk, hf.2]; push_cast; /-> ⊢ ↑c * (↑σ * ↑(f x)) = ↑σ * (↑c * ↑(f x)) -/ ring
    --> ⊢ ∫ (x : ℝ) in 0..π, ‖(fun x => ↑(c * f x)) x‖ ^ 2 = 1
    · simp only [Complex.norm_real, norm_eq_abs, sq_abs]; /-> ⊢ ∫ (x : ℝ) in 0..π, (c * f x) ^ 2 = 1 -/ simp [mul_pow, hc, hn.ne']
  refine ⟨_, hb, ?_⟩
  --> ⊢ (energy fun x => ↑(c * f x)) ≤ E
  have h1 : quad E (fun x => c * f x) = c ^ 2 * quad E f := by
    simp only [quad, ← intervalIntegral.integral_const_mul, deriv_const_mul_field]; congr 1; ext x; /-> x : ℝ  ⊢ (c * deriv f x) ^ 2 + (depth * sin x ^ 2 - E) * (c * f x) ^ 2 = c ^ 2 * (deriv f x ^ 2 + (depth * sin x ^ 2 - E) * f x ^ 2) -/ ring
  have h2 : quad E (fun _ => 0) = 0 := by simp [quad]
  --> h2 : (quad E fun x => 0) = 0
  have := energy_sub hb E
  --> this : (energy fun x => ↑(c * f x)) - E = (quad E fun x => (↑(c * f x)).re) + quad E fun x => (↑(c * f x)).im
  simp only [Complex.ofReal_re, Complex.ofReal_im, h1, h2] at this
  --> this : (energy fun x => ↑(c * f x)) - E = c ^ 2 * quad E f + 0
  nlinarith [sq_nonneg c]

lemma band_mem (hu : Twisted 1 u) (h0 : ∀ x, 0 < u x) (he : ∀ x, |Ham u x - e * u x| ≤ δ * u x)
    (hk : Complex.exp (Complex.I * k * π) = σ) (hσ : σ ^ 2 = 1) (lo : ∀ f, Twisted σ f → 0 ≤ form u Γ f)
    (hg : Twisted σ g) (hg0 : g 0 ≠ 0) (hi : form u Γ' g ≤ 0) : e + Γ - δ ≤ band k ∧ band k ≤ e + Γ' + δ := by
  have h1 (a) (ha : Twisted σ a) : 0 ≤ quad (e + Γ - δ) a := by
    have hf := ha.div hu h0
    --> hf : Twisted σ fun x => a x / u x
    simpa only [mul_div_cancel₀ _ (h0 _).ne'] using (lo _ hf).trans (representation hu h0 he hσ hf Γ).1
  have h2 : e + Γ - δ ∈ lowerBounds (energy '' {ψ | IsBloch k ψ}) := by
    rintro _ ⟨ψ, h, rfl⟩
    --> ψ : ℝ → ℂ;  h : ψ ∈ {ψ | IsBloch k ψ}  ⊢ e + Γ - δ ≤ energy ψ
    have := h1 (fun x => (ψ x).re) ⟨Complex.reCLM.contDiff.comp h.1, fun x => by simp [h.2.1, hk]⟩
    --> this : 0 ≤ quad (e + Γ - δ) fun x => (ψ x).re
    have := h1 (fun x => (ψ x).im) ⟨Complex.imCLM.contDiff.comp h.1, fun x => by simp [h.2.1, hk]⟩
    --> this : 0 ≤ quad (e + Γ - δ) fun x => (ψ x).im
    linarith [energy_sub h (e + Γ - δ)]
  obtain ⟨ψ, h, h3⟩ := exists_bloch (f := fun x => u x * g x) hk
    ⟨hu.1.mul hg.1, fun x => by simp only [hu.2, hg.2]; ring⟩ (mul_ne_zero (h0 0).ne' hg0)
    ((representation hu h0 he hσ hg Γ').2.trans hi)
  --> ψ : ℝ → ℂ;  h : IsBloch k ψ;  h3 : energy ψ ≤ e + Γ' + δ
  exact ⟨le_csInf ⟨_, ψ, h, rfl⟩ h2, (csInf_le ⟨_, h2⟩ ⟨ψ, h, rfl⟩).trans h3⟩

/-- Kirsch and Simon: the width is the antiperiodic Poincaré constant of `u²`, up to the local energy's spread. -/
theorem kirsch_simon (hu : Twisted 1 u) (h0 : ∀ x, 0 < u x) (he : ∀ x, |Ham u x - e * u x| ≤ δ * u x)
    (lo : ∀ f, Twisted (-1) f → 0 ≤ form u Γ f) (hg : Twisted (-1) g) (hg0 : g 0 ≠ 0) (hi : form u Γ' g ≤ 0) :
    Γ - 2 * δ ≤ band 1 - band 0 ∧ band 1 - band 0 ≤ Γ' + 2 * δ := by
  have a := band_mem (k := 1) hu h0 he (by simp [mul_comm Complex.I]) (by simp) lo hg hg0 hi
  --> a : e + Γ - δ ≤ band 1 ∧ band 1 ≤ e + Γ' + δ
  have b := band_mem (k := 0) (σ := 1) (Γ := 0) (Γ' := 0) (g := fun _ => 1) hu h0 he (by simp) (by simp)
    (fun f _ => intervalIntegral.integral_nonneg pi_pos.le fun x _ => by simp only [dens, zero_mul, sub_zero]; /-> f : ℝ → ℝ;  x✝¹ : Twisted 1 f;  x : ℝ;  x✝ : x ∈ Set.Icc 0 π  ⊢ 0 ≤ u x ^ 2 * deriv f x ^ 2 -/ positivity)
    ⟨contDiff_const, by simp⟩ one_ne_zero (by simp [form, dens])
  --> b : e + 0 - δ ≤ band 0 ∧ band 0 ≤ e + 0 + δ
  constructor <;> linarith [a.1, a.2, b.1, b.2]

/-- The flux `u² (v/u)'` and its derivative. -/
lemma flux (hu : Sm u) (hv : Sm v) (x : ℝ) :
    HasDerivAt (fun x => deriv v x * u x - v x * deriv u x) (v x * Ham u x - u x * Ham v x) x :=
  (((hv.d.at x).fun_mul (hu.at x)).fun_sub ((hv.at x).fun_mul (hu.d.at x))).congr_deriv (by unfold Ham; /-> ⊢ deriv (deriv v) x * u x + deriv v x * deriv u x - (deriv v x * deriv u x + v x * deriv (deriv u) x) = v x * (-deriv (deriv u) x + depth * sin x ^ 2 * u x) - u x * (-deriv (deriv v) x + depth * sin x ^ 2 * v x) -/ ring)

open Filter Topology in
/-- Barta's inequality for the weight `u²`, with the positive supersolution `g = v/u` of `-(u² g')' = Γ u² g`. -/
theorem barta {a b : ℝ} (hab : a < b) (hu : Sm u) (h0 : ∀ x, 0 < u x) (hv : Sm v)
    (h : ∀ x ∈ Set.Ioo a b, 0 < v x ∧ Γ * (u x * v x) ≤ u x * Ham v x - v x * Ham u x)
    (hf : Sm f) (ha : f a = 0) (hb : f b = 0) : 0 ≤ ∫ x in a..b, dens u Γ f x := by
  have := hu.continuous; have cv := hv.continuous; have := hf.continuous; have := hf.d.continuous
  --> this✝¹ : Continuous u;  cv : Continuous v;  this✝ : Continuous f;  this : Continuous (deriv f)
  have v0 : Set.Icc a b ⊆ {x | 0 ≤ v x} :=
    closure_Ioo hab.ne ▸ closure_minimal (fun x hx => (h x hx).1.le) (isClosed_le continuous_const cv)
  let F (ε x : ℝ) := u x ^ 2 * deriv f x ^ 2 - Γ * u x ^ 2 * f x ^ 2 * (v x / (v x + ε * u x))
  have pos {ε x} (hε : 0 < ε) (hx : x ∈ Set.Icc a b) : 0 < v x + ε * u x :=
    add_pos_of_nonneg_of_pos (v0 hx) (mul_pos hε (h0 x))
  have key (ε) (hε : 0 < ε) : 0 ≤ ∫ x in a..b, F ε x := by
    have hF (x) (hx : x ∈ Set.Icc a b) := (((flux hu hv x).fun_mul (hu.at x)).fun_mul
      ((hf.at x).fun_mul (hf.at x))).fun_div ((hv.at x).fun_add ((hu.at x).const_mul ε)) (pos hε hx).ne'
    refine le_trans (by simp [ha, hb]) (intervalIntegral.sub_le_integral_of_hasDeriv_right_of_le hab.le
      (fun x hx => (hF x hx).continuousAt.continuousWithinAt)
      (fun x hx => (hF x (Set.Ioo_subset_Icc_self hx)).hasDerivWithinAt)
      (ContinuousOn.integrableOn_Icc (.fun_sub (by fun_prop) (.fun_mul (by fun_prop)
        (cv.continuousOn.div₀ (by fun_prop) fun x hx => (pos hε hx).ne')))) fun x hx => ?_)
    --> x : ℝ;  hx : x ∈ Set.Ioo a b
    --> ⊢ ((((v x * Ham u x - u x * Ham v x) * u x + (deriv v x * u x - v x * deriv u x) * deriv u x) * (f x * f x) + (deriv v x * u x - v x * deriv u x) * u x * (deriv f x * f x + f x * deriv f x)) * (v x + ε * u x) - (deriv v x * u x - v x * deriv u x) * u x * (f x * f x) * (deriv v x + ε * deriv u x)) / (v x + ε * u x) ^ 2 ≤ F ε x
    have hp := pos hε (Set.Ioo_subset_Icc_self hx)
    --> hp : 0 < v x + ε * u x
    have h1 := sub_nonneg.2 (h x hx).2
    --> h1 : 0 ≤ u x * Ham v x - v x * Ham u x - Γ * (u x * v x)
    have := h0 x
    --> this : 0 < u x
    refine sub_nonneg.1 (le_of_le_of_eq (b := (u x * deriv f x - (deriv v x * u x - v x * deriv u x) * f x /
      (v x + ε * u x)) ^ 2 + (u x * Ham v x - v x * Ham u x - Γ * (u x * v x)) * u x * f x ^ 2 / (v x + ε * u x))
      (by positivity) ?_)
    --> ⊢ (u x * deriv f x - (deriv v x * u x - v x * deriv u x) * f x / (v x + ε * u x)) ^ 2 + (u x * Ham v x - v x * Ham u x - Γ * (u x * v x)) * u x * f x ^ 2 / (v x + ε * u x) = F ε x - …
    simp only [F]; generalize hw : v x + ε * u x = w at hp
    --> w : ℝ;  hw : v x + ε * u x = w;  hp : 0 < w
    --> ⊢ (u x * deriv f x - … / w) ^ 2 + … / w = u x ^ 2 * deriv f x ^ 2 - Γ * u x ^ 2 * f x ^ 2 * (v x / w) - (… * w - …) / w ^ 2
    field_simp; subst hw; /-> hp : 0 < v x + ε * u x  ⊢ (long) -/ ring
  refine ge_of_tendsto (x := 𝓝[>] 0) (intervalIntegral.tendsto_integral_filter_of_dominated_convergence (F := F)
    (fun x => |u x ^ 2 * deriv f x ^ 2| + |Γ * u x ^ 2 * f x ^ 2|)
    (.of_forall fun ε => Measurable.aestronglyMeasurable (by fun_prop))
    (eventually_nhdsWithin_of_forall fun ε hε => .of_forall fun x hx => ?_)
    (Continuous.intervalIntegrable (by fun_prop) _ _) ?_) (eventually_nhdsWithin_of_forall key)
  --> ε : ℝ;  hε : ε ∈ Set.Ioi 0;  x : ℝ;  hx : x ∈ Set.uIoc a b
  --> ⊢ ‖F ε x‖ ≤ |u x ^ 2 * deriv f x ^ 2| + |Γ * u x ^ 2 * f x ^ 2|
  · have hx := Set.Ioc_subset_Icc_self (Set.uIoc_of_le hab.le ▸ hx)
    --> hx : x ∈ Set.Icc a b
    refine (abs_sub _ _).trans (add_le_add le_rfl ?_)
    --> ⊢ |Γ * u x ^ 2 * f x ^ 2 * (v x / (v x + ε * u x))| ≤ |Γ * u x ^ 2 * f x ^ 2|
    rw [abs_mul, abs_of_nonneg (div_nonneg (v0 hx) (pos hε hx).le)]
    --> ⊢ |Γ * u x ^ 2 * f x ^ 2| * (v x / (v x + ε * u x)) ≤ |Γ * u x ^ 2 * f x ^ 2|
    exact mul_le_of_le_one_right (abs_nonneg _) ((div_le_one (pos hε hx)).2 (by linarith [mul_pos hε (h0 x)]))
  --> ⊢ ∀ᵐ (x : ℝ), x ∈ Set.uIoc a b → Tendsto (fun n => F n x) (𝓝[>] 0) (𝓝 (dens u Γ f x))
  · filter_upwards [Measure.ae_ne volume b] with x hb hx
    --> x : ℝ;  hb : x ≠ b;  hx : x ∈ Set.uIoc a b
    rw [Set.uIoc_of_le hab.le] at hx
    --> hx : x ∈ Set.Ioc a b
    have hx := (h x ⟨hx.1, hx.2.lt_of_ne hb⟩).1.ne'
    --> hx : v x ≠ 0
    have : ContinuousAt (fun ε => F ε x) 0 := by fun_prop (disch := simpa)
    convert this.tendsto.mono_left nhdsWithin_le_nhds using 2
    --> ⊢ dens u Γ f x = F 0 x
    simp [F, dens, hx]; /-> ⊢ u x ^ 2 * (deriv f x ^ 2 - Γ * f x ^ 2) = u x ^ 2 * deriv f x ^ 2 - Γ * u x ^ 2 * f x ^ 2 -/ ring

/-- An antiperiodic function is an even one that vanishes at `±π/2` plus an odd one that vanishes at `0` and `π`. -/
theorem parity (hu : Twisted 1 u) (hs : ∀ x, u (-x) = u x)
    (even : ∀ f, Sm f → f (-(π / 2)) = 0 → f (π / 2) = 0 → 0 ≤ ∫ x in -(π / 2)..π / 2, dens u Γ f x)
    (odd : ∀ f, Sm f → f 0 = 0 → f π = 0 → 0 ≤ form u Γ f) (hf : Twisted (-1) f) : 0 ≤ form u Γ f := by
  have shift {f} (hf : Twisted (-1) f) (a) : ∫ x in a..a + π, dens u Γ f x = form u Γ f := by
    have : Function.Periodic (dens u Γ f) π := fun x => by simp [dens, hu.2, hf.2, hf.d.2]
    simpa [form] using this.intervalIntegral_add_eq a 0
  have tw (c : ℝ) : Twisted (-1) fun x => f x + c * f (-x) :=
    ⟨hf.1.add (contDiff_const.mul (hf.1.comp contDiff_neg)), fun x => by
      --> c x : ℝ  ⊢ (fun x => f x + c * f (-x)) (x + π) = -1 * (fun x => f x + c * f (-x)) x
      have := hf.2 (-(x + π)); rw [show -(x + π) + π = -x by ring] at this; simp only [hf.2, this]; /-> this : f (-x) = -1 * f (-(x + π))  ⊢ -1 * f x + c * f (-(x + π)) = -1 * (f x + c * (-1 * f (-(x + π)))) -/ ring⟩
  have hd (c x : ℝ) : deriv (fun x => f x + c * f (-x)) x = deriv f x + c * (deriv f (-x) * -1) :=
    ((hf.1.at x).add (((hf.1.at _).comp x (hasDerivAt_neg x)).const_mul c)).deriv
  have half : -(π / 2) + π = π / 2 := by ring
  have hz := half ▸ hf.2 (-(π / 2))
  --> hz : f (π / 2) = -1 * f (-(π / 2))
  have h1 := even _ (tw 1).1 (by simp [hz]) (by simp [hz])
  --> h1 : 0 ≤ ∫ (x : ℝ) in -(π / 2)..π / 2, dens u Γ (fun x => f x + 1 * f (-x)) x
  have h2 := odd _ (tw (-1)).1 (by simp) (by simpa using (tw (-1)).pi)
  --> h2 : 0 ≤ form u Γ fun x => f x + -1 * f (-x)
  have h3 := shift (tw 1) (-(π / 2))
  --> h3 : ∫ (x : ℝ) in -(π / 2)..-(π / 2) + π, dens u Γ (fun x => f x + 1 * f (-x)) x = form u Γ fun x => f x + 1 * f (-x)
  rw [half] at h3
  --> h3 : ∫ (x : ℝ) in -(π / 2)..π / 2, dens u Γ (fun x => f x + 1 * f (-x)) x = form u Γ fun x => f x + 1 * f (-x)
  have h4 : ∫ x in 0..π, dens u Γ f (-x) = form u Γ f := by simpa using shift hf (-π)
  have c := dens_cont hu.1 Γ hf.1
  --> c : Continuous (dens u Γ f)
  have h5 : form u Γ (fun x => f x + 1 * f (-x)) + form u Γ (fun x => f x + -1 * f (-x)) =
      2 * (form u Γ f + ∫ x in 0..π, dens u Γ f (-x)) := by
    unfold form
    --> ⊢ (∫ (x : ℝ) in 0..π, dens u Γ (fun x => f x + 1 * f (-x)) x) + ∫ (x : ℝ) in 0..π, dens u Γ (fun x => f x + -1 * f (-x)) x = 2 * ((∫ (x : ℝ) in 0..π, dens u Γ f x) + ∫ (x : ℝ) in 0..π, dens u Γ f (-x))
    rw [← intervalIntegral.integral_add, ← intervalIntegral.integral_add, ← intervalIntegral.integral_const_mul]
    --> ⊢ ∫ (x : ℝ) in 0..π, … + … = ∫ (x : ℝ) in 0..π, 2 * (dens u Γ f x + dens u Γ f (-x))
    · congr 1; ext x; simp only [dens, hd, hs]; /-> x : ℝ  ⊢ u x ^ 2 * ((deriv f x + 1 * (deriv f (-x) * -1)) ^ 2 - Γ * (f x + 1 * f (-x)) ^ 2) + u x ^ 2 * ((deriv f x + -1 * (deriv f (-x) * -1)) ^ 2 - Γ * (f x + -1 * f (-x)) ^ 2) = 2 * (u x ^ 2 * (deriv f x ^ 2 - Γ * f x ^ 2) + u x ^ 2 * (deriv f (-x) ^ 2 - Γ * f (-x) ^ 2)) -/ ring
    --> ⊢ IntervalIntegrable (dens u Γ f) volume 0 π
    all_goals apply Continuous.intervalIntegrable
    --> ⊢ Continuous (dens u Γ f)
    exacts [c, c.comp continuous_neg, dens_cont hu.1 Γ (tw _).1, dens_cont hu.1 Γ (tw _).1]
  linarith

/-- A rough supersolution is enough for the odd functions, which belong to the next band. -/
lemma odd_trial {a : ℝ} (ha : 8 * a + 4 * a ^ 2 ≤ depth) :
    ∃ w, Sm w ∧ ∀ x ∈ Set.Ioo 0 π, 0 < w x ∧ (1 + 6 * a) * w x ≤ Ham w x := by
  refine ⟨fun x => sin x * exp (-a * (sin x * sin x)), by unfold Sm; fun_prop, fun x hx => ?_⟩
  --> x : ℝ;  hx : x ∈ Set.Ioo 0 π
  --> ⊢ 0 < (fun x => sin x * rexp (-a * (sin x * sin x))) x ∧ (1 + 6 * a) * (fun x => sin x * rexp (-a * (sin x * sin x))) x ≤ Ham (fun x => sin x * rexp (-a * (sin x * sin x))) x
  have := sin_pos_of_mem_Ioo hx
  --> this : 0 < sin x
  have s (x) := (hasDerivAt_sin x).fun_mul (hasDerivAt_sin x)
  --> s : ∀ (x : ℝ), HasDerivAt (fun i => sin i * sin i) (cos x * sin x + sin x * cos x) x
  have d : deriv (fun x => sin x * exp (-a * (sin x * sin x))) =
      fun x => cos x * (1 - 2 * a * (sin x * sin x)) * exp (-a * (sin x * sin x)) := by
    ext x; rw [((hasDerivAt_sin x).fun_mul ((s x).const_mul (-a)).exp).deriv]; /-> hx : x✝ ∈ Set.Ioo 0 π;  this : 0 < sin x✝  ⊢ cos x * rexp (-a * (sin x * sin x)) + sin x * (rexp (-a * (sin x * sin x)) * (-a * (cos x * sin x + sin x * cos x))) = … -/ ring
  refine ⟨by positivity, ?_⟩
  --> ⊢ (1 + 6 * a) * (fun x => sin x * rexp (-a * (sin x * sin x))) x ≤ Ham (fun x => sin x * rexp (-a * (sin x * sin x))) x
  rw [Ham, d, (((hasDerivAt_cos x).fun_mul (((s x).const_mul (2 * a)).const_sub 1)).fun_mul
    ((s x).const_mul (-a)).exp).deriv]
  --> ⊢ … ≤ -((-sin x * (1 - 2 * a * (sin x * sin x)) + cos x * -(2 * a * (cos x * sin x + sin x * cos x))) * rexp (-a * (sin x * sin x)) + cos x * (1 - 2 * a * (sin x * sin x)) * (rexp (-a * (sin x * sin x)) * (-a * (cos x * sin x + sin x * cos x)))) + depth * sin x ^ 2 * (sin x * rexp (-a * (sin x * sin x)))
  have := sub_nonneg.2 ha
  --> this : 0 ≤ depth - (8 * a + 4 * a ^ 2)
  have h : 0 ≤ sin x ^ 3 * exp (-a * (sin x * sin x)) * (depth - (8 * a + 4 * a ^ 2) + 4 * a ^ 2 * sin x ^ 2) := by
    positivity
  linear_combination h - sin x * exp (-a * (sin x * sin x)) * (6 * a - 4 * a ^ 2 * sin x ^ 2) * sin_sq_add_cos_sq x

/-- An even function with the sign and periodicity of `cos x ^ p`, whose local energy is within `δ` of `E`. -/
structure Trial (p : ℕ) (E δ : ℝ) (φ : ℝ → ℝ) : Prop where
  tw : Twisted ((-1) ^ p) φ
  even : ∀ x, φ (-x) = φ x
  pos : ∀ x, 0 < cos x ^ p → 0 < φ x
  res : ∀ x, |Ham φ x - E * φ x| ≤ δ * |φ x|

/-- With the weight `u²`, the test function `v/u` bounds the width from both sides. The offset `e` drops out. -/
theorem width_near {a : ℝ} (hu : Trial 0 e δ u) (hv : Trial 1 (e + W) δ v) (hδ : 0 ≤ δ)
    (ha : 8 * a + 4 * a ^ 2 ≤ depth) (gap : e + W ≤ 1 + 6 * a) : |band 1 - band 0 - W| ≤ 4 * δ := by
  have tu : Twisted 1 u := by simpa using hu.tw
  have tv : Twisted (-1) v := by simpa using hv.tw
  have h0 (x) := hu.pos x (by simp)
  --> h0 : ∀ (x : ℝ), 0 < u x
  have he (x) : |Ham u x - e * u x| ≤ δ * u x := by simpa only [abs_of_pos (h0 x)] using hu.res x
  have loc (x) : |u x * Ham v x - v x * Ham u x - W * (u x * v x)| ≤ 2 * δ * (u x * |v x|) :=
    calc _ = |u x * (Ham v x - (e + W) * v x) - v x * (Ham u x - e * u x)| := by congr 1; /-> ⊢ u x * Ham v x - v x * Ham u x - W * (u x * v x) = u x * (Ham v x - (e + W) * v x) - v x * (Ham u x - e * u x) -/ ring
      _ ≤ _ := by
        have := h0 x
        --> this : 0 < u x
        grw [abs_sub, abs_mul, abs_mul, he x, hv.res x, abs_of_pos this]; /-> ⊢ u x * (δ * |v x|) + |v x| * (δ * u x) ≤ 2 * δ * (u x * |v x|) -/ linarith
  obtain ⟨w, sw, hw⟩ := odd_trial ha
  --> w : ℝ → ℝ;  sw : Sm w;  hw : ∀ x ∈ Set.Ioo 0 π, 0 < w x ∧ (1 + 6 * a) * w x ≤ Ham w x
  have tg := tv.div tu h0
  --> tg : Twisted (-1) fun x => v x / u x
  have lo (f) : Twisted (-1) f → 0 ≤ form u (W - 2 * δ) f := by
    refine parity tu hu.even (fun f => barta (by linarith [pi_pos]) tu.1 h0 tv.1 fun x hx => ?_)
      fun f => barta pi_pos tu.1 h0 sw fun x hx => ?_
    --> x : ℝ;  hx : x ∈ Set.Ioo (-(π / 2)) (π / 2)
    --> ⊢ 0 < v x ∧ (W - 2 * δ) * (u x * v x) ≤ u x * Ham v x - v x * Ham u x
    · have hp := hv.pos x (by simpa using cos_pos_of_mem_Ioo hx)
      --> hp : 0 < v x
      have := (abs_le.1 (loc x)).1
      --> this : -(2 * δ * (u x * |v x|)) ≤ u x * Ham v x - v x * Ham u x - W * (u x * v x)
      rw [abs_of_pos hp] at this
      --> this : -(2 * δ * (u x * v x)) ≤ u x * Ham v x - v x * Ham u x - W * (u x * v x)
      exact ⟨hp, by linarith⟩
    --> x : ℝ;  hx : x ∈ Set.Ioo 0 π  ⊢ 0 < w x ∧ (W - 2 * δ) * (u x * w x) ≤ u x * Ham w x - w x * Ham u x
    · obtain ⟨hp, h⟩ := hw x hx
      --> hp : 0 < w x;  h : (1 + 6 * a) * w x ≤ Ham w x
      have := h0 x
      --> this : 0 < u x
      exact ⟨hp, by linear_combination u x * h + w x * (abs_le.1 (he x)).2 + u x * w x * (gap + hδ)⟩
  have hi : form u (W + 2 * δ) (fun x => v x / u x) ≤ ∫ _ in 0..π, (0 : ℝ) := by
    refine by_parts (fun x => ((flux tu.1 tv.1 x).fun_mul (tg.1.at x)).fun_neg)
      (by simp only [tu.pi, tv.pi, tu.d.pi, tv.d.pi]; ring) (dens_cont tu.1 _ tg.1) continuous_const fun x => ?_
    --> x : ℝ
    --> ⊢ -((v x * Ham u x - u x * Ham v x) * (v x / u x) + (deriv v x * u x - v x * deriv u x) * deriv (fun x => v x / u x) x) ≤ 0 - dens u (W + 2 * δ) (fun x => v x / u x) x
    have hp := h0 x
    --> hp : 0 < u x
    have h := (le_abs_self _).trans ((abs_mul (v x) _).trans_le (mul_le_mul_of_nonneg_left (loc x) (abs_nonneg _)))
    --> h : v x * (u x * Ham v x - v x * Ham u x - W * (u x * v x)) ≤ |v x| * (2 * δ * (u x * |v x|))
    simp only [dens, ((tv.1.at x).fun_div (tu.1.at x) hp.ne').deriv]
    --> ⊢ -(… + (deriv v x * u x - v x * deriv u x) * ((deriv v x * u x - v x * deriv u x) / u x ^ 2)) ≤ 0 - u x ^ 2 * (((deriv v x * u x - v x * deriv u x) / u x ^ 2) ^ 2 - (W + 2 * δ) * (v x / u x) ^ 2)
    field_simp
    --> ⊢ -(v x * u x * (v x * Ham u x - u x * Ham v x) + (u x * deriv v x - v x * deriv u x) ^ 2) ≤ u x ^ 2 * 0 - ((u x * deriv v x - v x * deriv u x) ^ 2 - v x ^ 2 * u x ^ 2 * (W + 2 * δ))
    linear_combination u x * h + 2 * δ * u x ^ 2 * sq_abs (v x)
  --> hi : (form u (W + 2 * δ) fun x => v x / u x) ≤ ∫ (x : ℝ) in 0..π, 0
  have := kirsch_simon tu h0 he lo tg (div_pos (hv.pos 0 (by simp)) (h0 0)).ne' (by simpa using hi)
  --> this : W - 2 * δ - 2 * δ ≤ band 1 - band 0 ∧ band 1 - band 0 ≤ W + 2 * δ + 2 * δ
  exact abs_le.2 ⟨by linarith [this.1], by linarith [this.2]⟩
end

/-! ## 2. The trial functions

`u = wave 0` and `v = wave 1` are cosine sums that solve the equation exactly, except in their first and last modes. -/

open Numerics
attribute [local irreducible] scale hop modes few steps block segments limbs lead accuracy width carry B

variable {p : ℕ}

def cs (p n : ℕ) (x : ℝ) := cos ((2 * n + p) * x)
def wave (p : ℕ) (x : ℝ) := ∑ n ∈ range (modes + 1), amp p n * cs p n x

/-- The residual in the lowest mode, up to a factor. -/
def miss (p : ℕ) := wronskian p 0 ((2 - p) * hop ^ 2) (z p + p * (scale - hop))

lemma depth_eq : depth = 4 * hop / scale := by norm_num [depth, hop, scale]

lemma delta_pos : 0 < delta := one_div_pos.2 (pow_pos two_pos _)

lemma y_rec (p) {n} (h : n < modes) :
    y p n = (scale * (2 * (n + 1) + p) ^ 2 + z p) * y p (n + 1) - hop ^ 2 * y p (n + 1 + 1) := by
  rw [y, down, if_neg (by omega), if_neg (by omega), show modes + 2 - (modes + 1 - n) = n + 1 by omega]
  --> ⊢ (scale * (2 * ↑(n + 1) + ↑p) ^ 2 + z p) * down p (modes + 1 - n - 1) - hop ^ 2 * down p (modes + 1 - n - 2) = …
  simp only [y, Nat.sub_sub, Nat.cast_succ]

lemma cs_rec (p n x) : cs p (n + 2) x = (4 * cos x ^ 2 - 2) * cs p (n + 1) x - cs p n x := by
  have h (a) : cos (a + 2 * x) = (4 * cos x ^ 2 - 2) * cos a - cos (a - 2 * x) := by
    rw [cos_add, cos_sub, cos_two_mul]; /-> ⊢ cos a * (2 * cos x ^ 2 - 1) - sin a * sin (2 * x) = (4 * cos x ^ 2 - 2) * cos a - (cos a * (2 * cos x ^ 2 - 1) + sin a * sin (2 * x)) -/ ring
  have := h ((2 * (n + 1) + p) * x)
  --> this : cos ((2 * (↑n + 1) + ↑p) * x + 2 * x) = (4 * cos x ^ 2 - 2) * cos ((2 * (↑n + 1) + ↑p) * x) - cos ((2 * (↑n + 1) + ↑p) * x - 2 * x)
  unfold cs; push_cast; ring_nf at this ⊢; /-> this : cos (↑n * x * 2 + ↑p * x + x * 4) = cos x ^ 2 * cos (↑n * x * 2 + ↑p * x + x * 2) * 4 - cos (↑n * x * 2 + ↑p * x + x * 2) * 2 - cos (↑n * x * 2 + ↑p * x)  ⊢ cos (↑n * x * 2 + ↑p * x + x * 4) = cos x ^ 2 * cos (↑n * x * 2 + ↑p * x + x * 2) * 4 - cos (↑n * x * 2 + ↑p * x + x * 2) * 2 - cos (↑n * x * 2 + ↑p * x) -/ exact this

lemma cs_low (hp : p < 2) (x) :
    cs p 0 x = cos x ^ p ∧ cs p 1 x = cos x ^ p * (-1 - 2 * p + (2 + 2 * p) * cos x ^ 2) := by
  interval_cases p <;> norm_num [cs, cos_two_mul, cos_three_mul] <;> ring

lemma cs_le (hp : p < 2) (n x) : |cs p n x| ≤ (2 * n + 1) * |cos x ^ p| := by
  interval_cases p
  --> hp : 0 < 2  ⊢ |cs 0 n x| ≤ (2 * ↑n + 1) * |cos x ^ 0|
  · exact (abs_cos_le_one _).trans (by simp)
  --> hp : 1 < 2  ⊢ |cs 1 n x| ≤ (2 * ↑n + 1) * |cos x ^ 1|
  induction n with
  --> ⊢ |cs 1 0 x| ≤ (2 * ↑0 + 1) * |cos x ^ 1|
  | zero => simp [cs]
  | succ n ih =>
    --> ih : |cs 1 n x| ≤ (2 * ↑n + 1) * |cos x ^ 1|  ⊢ |cs 1 (n + 1) x| ≤ (2 * ↑(n + 1) + 1) * |cos x ^ 1|
    have h (a) : cos (a + x) = 2 * cos a * cos x - cos (a - x) := by rw [cos_add, cos_sub]; /-> ⊢ cos a * cos x - sin a * sin x = 2 * cos a * cos x - (cos a * cos x + sin a * sin x) -/ ring
    have : cs 1 (n + 1) x = 2 * cos ((2 * n + 2) * x) * cos x - cs 1 n x := by
      have := h ((2 * n + 2) * x)
      --> this : cos ((2 * ↑n + 2) * x + x) = 2 * cos ((2 * ↑n + 2) * x) * cos x - cos ((2 * ↑n + 2) * x - x)
      unfold cs; push_cast; ring_nf at this ⊢; /-> this : cos (↑n * x * 2 + x * 3) = cos (↑n * x * 2 + x * 2) * cos x * 2 - cos (↑n * x * 2 + x)  ⊢ cos (↑n * x * 2 + x * 3) = cos (↑n * x * 2 + x * 2) * cos x * 2 - cos (↑n * x * 2 + x) -/ exact this
    grw [this, abs_sub, ih, abs_mul, abs_mul, abs_cos_le_one (_ * x)]
    --> ⊢ |2| * 1 * |cos x| + (2 * ↑n + 1) * |cos x ^ 1| ≤ (2 * ↑(n + 1) + 1) * |cos x ^ 1|
    norm_num; /-> ⊢ 2 * |cos x| + (2 * ↑n + 1) * |cos x| ≤ (2 * (↑n + 1) + 1) * |cos x| -/ linarith

lemma cs_cheb (hp : p < 2) (x n) : ∀ K > n, cs p n x = cos x ^ p * ∑ j ∈ range K, cheb p n j * (cos x ^ 2) ^ j := by
  induction n using Nat.twoStepInduction with
  --> ⊢ ∀ K > 0, cs p 0 x = cos x ^ p * ∑ j ∈ range K, cheb p 0 j * (cos x ^ 2) ^ j
  | zero => intro K h; unfold cheb; /-> K : ℕ;  h : K > 0  ⊢ cs p 0 x = cos x ^ p * ∑ x_1 ∈ range K, (if 0 = 0 then if x_1 = 0 then 1 else 0 else if 0 = 1 then if x_1 = 0 then -1 - 2 * ↑p else if x_1 = 1 then 2 + 2 * ↑p else 0 else (if x_1 = 0 then 0 else 4 * cheb p (0 - 1) (x_1 - 1)) - 2 * cheb p (0 - 1) x_1 - cheb p (0 - 2) x_1) * (cos x ^ 2) ^ x_1 -/ simp [cs_low hp, h]
  | one =>
    --> ⊢ ∀ K > 1, cs p 1 x = cos x ^ p * ∑ j ∈ range K, cheb p 1 j * (cos x ^ 2) ^ j
    rintro (_ | _ | K) h <;> try omega
    --> K : ℕ;  h : K + 1 + 1 > 1
    --> ⊢ cs p 1 x = cos x ^ p * ∑ j ∈ range (K + 1 + 1), cheb p 1 j * (cos x ^ 2) ^ j
    rw [sum_range_succ', sum_range_succ']; unfold cheb; simp [cs_low hp, add_comm (-1 - 2 * p : ℝ)]
  | more n a b =>
    --> a : ∀ K > n, cs p n x = cos x ^ p * ∑ j ∈ range K, cheb p n j * (cos x ^ 2) ^ j
    --> b : ∀ K > n + 1, cs p (n + 1) x = cos x ^ p * ∑ j ∈ range K, cheb p (n + 1) j * (cos x ^ 2) ^ j
    --> ⊢ ∀ K > n + 2, cs p (n + 2) x = cos x ^ p * ∑ j ∈ range K, cheb p (n + 2) j * (cos x ^ 2) ^ j
    rintro (_ | K) h; /-> h : 0 > n + 2  ⊢ cs p (n + 2) x = cos x ^ p * ∑ j ∈ range 0, cheb p (n + 2) j * (cos x ^ 2) ^ j -/ omega
    --> K : ℕ;  h : K + 1 > n + 2
    --> ⊢ cs p (n + 2) x = cos x ^ p * ∑ j ∈ range (K + 1), cheb p (n + 2) j * (cos x ^ 2) ^ j
    have e (j) := cheb.eq_1 p (n + 2) j
    --> e : ∀ (j : ℕ), cheb p (n + 2) j = if n + 2 = 0 then if j = 0 then 1 else 0 else if n + 2 = 1 then if j = 0 then -1 - 2 * ↑p else if j = 1 then 2 + 2 * ↑p else 0 else (if j = 0 then 0 else 4 * cheb p (n + 2 - 1) (j - 1)) - 2 * cheb p (n + 2 - 1) j - cheb p (n + 2 - 2) j
    simp only [Nat.reduceEqDiff, if_false, Nat.reduceSubDiff] at e
    --> e : ∀ (j : ℕ), cheb p (n + 2) j = (if j = 0 then 0 else 4 * cheb p (n + 1) (j - 1)) - 2 * cheb p (n + 1) j - cheb p n j
    simp only [e, sub_mul, sum_sub_distrib, mul_assoc, ← mul_sum]
    --> ⊢ cs p (n + 2) x = cos x ^ p * (∑ x_1 ∈ range (K + 1), (if x_1 = 0 then 0 else 4 * cheb p (n + 1) (x_1 - 1)) * (cos x ^ 2) ^ x_1 - 2 * ∑ i ∈ range (K + 1), cheb p (n + 1) i * (cos x ^ 2) ^ i - ∑ x_1 ∈ range (K + 1), cheb p n x_1 * (cos x ^ 2) ^ x_1)
    rw [sum_range_succ']
    --> ⊢ cs p (n + 2) x = cos x ^ p * (∑ k ∈ range K, (if k + 1 = 0 then 0 else 4 * cheb p (n + 1) (k + 1 - 1)) * (cos x ^ 2) ^ (k + 1) + (if 0 = 0 then 0 else 4 * cheb p (n + 1) (0 - 1)) * (cos x ^ 2) ^ 0 - … - …)
    simp only [Nat.succ_ne_zero, if_false, if_true, Nat.add_sub_cancel, pow_succ (cos x ^ 2), ← mul_assoc, ← sum_mul]
    --> ⊢ cs p (n + 2) x = cos x ^ p * ((∑ i ∈ range K, 4 * cheb p (n + 1) i * (cos x ^ 2) ^ i) * cos x ^ 2 + 0 * (cos x ^ 2) ^ 0 - … - …)
    simp only [mul_assoc, ← mul_sum]
    --> ⊢ cs p (n + 2) x = cos x ^ p * (4 * ((∑ i ∈ range K, cheb p (n + 1) i * (cos x ^ 2) ^ i) * cos x ^ 2) + 0 * (cos x ^ 2) ^ 0 - … - …)
    linear_combination cs_rec p n x + 4 * cos x ^ 2 * b K (by omega) - 2 * b (K + 1) (by omega) - a (K + 1) (by omega)

/-- The first few modes are a polynomial in `cos x` with positive coefficients, and the others are too small to matter. -/
lemma wave_ge (F : Facts) (hp : p < 2) (x) : least p * (cos x ^ p) ^ 2 ≤ wave p x * cos x ^ p := by
  obtain ⟨⟨-, f0, f1, -⟩, -, f2, -⟩ := F
  --> f0 : 0 < few;  f1 : few ≤ modes + 1;  f2 : ∀ p < 2, 0 < least p ∧ ∀ j < few, 0 ≤ series p j
  have a : ∑ n ∈ range few, amp p n * cs p n x = cos x ^ p * ∑ j ∈ range few, series p j * (cos x ^ 2) ^ j := by
    rw [sum_congr rfl fun n h => by rw [cs_cheb hp x n few (mem_range.1 h)]]
    --> ⊢ ∑ n ∈ range few, amp p n * (cos x ^ p * ∑ j ∈ range few, cheb p n j * (cos x ^ 2) ^ j) = …
    simp only [series, mul_sum, sum_mul]; rw [sum_comm]; congr! 2; /-> a✝¹ : x✝¹ ∈ range few;  a✝ : x✝ ∈ range few  ⊢ amp p x✝ * (cos x ^ p * (cheb p x✝ x✝¹ * (cos x ^ 2) ^ x✝¹)) = cos x ^ p * (amp p x✝ * cheb p x✝ x✝¹ * (cos x ^ 2) ^ x✝¹) -/ ring
  have b := single_le_sum (f := fun j => series p j * (cos x ^ 2) ^ j)
    (fun j h => mul_nonneg ((f2 p hp).2 j (mem_range.1 h)) (by positivity)) (mem_range.2 f0)
  --> b : series p 0 * (cos x ^ 2) ^ 0 ≤ ∑ x_1 ∈ range few, series p x_1 * (cos x ^ 2) ^ x_1
  have c := sum_le_sum (s := range (modes + 1 - few)) fun n _ =>
    show -(|amp p (few + n)| * (2 * (few + n : ℕ) + 1) * (cos x ^ p) ^ 2) ≤
      amp p (few + n) * cs p (few + n) x * cos x ^ p from neg_le_of_abs_le <| by
        --> n : ℕ;  x✝ : n ∈ range (modes + 1 - few)
        --> ⊢ |amp p (few + n) * cs p (few + n) x * cos x ^ p| ≤ |amp p (few + n)| * (2 * ↑(few + n) + 1) * (cos x ^ p) ^ 2
        grw [abs_mul, abs_mul, cs_le hp, ← sq_abs (cos x ^ p)]; /-> ⊢ |amp p (few + n)| * ((2 * ↑(few + n) + 1) * |cos x ^ p|) * |cos x ^ p| ≤ … * |cos x ^ p| ^ 2 -/ linarith
  --> c : ∑ i ∈ range (modes + 1 - few), -(|amp p (few + i)| * (2 * ↑(few + i) + 1) * (cos x ^ p) ^ 2) ≤ ∑ i ∈ range (modes + 1 - few), amp p (few + i) * cs p (few + i) x * cos x ^ p
  rw [sum_neg_distrib, ← sum_mul, ← sum_mul] at c
  --> c : -((∑ i ∈ range (modes + 1 - few), …) * (cos x ^ p) ^ 2) ≤ (∑ i ∈ range (modes + 1 - few), amp p (few + i) * cs p (few + i) x) * cos x ^ p
  rw [least, wave]
  --> ⊢ (series p 0 - ∑ n ∈ range (modes + 1 - few), |amp p (few + n)| * (2 * ↑(few + n) + 1)) * (cos x ^ p) ^ 2 ≤ (∑ n ∈ range (modes + 1), amp p n * cs p n x) * cos x ^ p
  conv_rhs => rw [← Nat.add_sub_cancel' f1, sum_range_add, a]
  --> ⊢ … ≤ (cos x ^ p * ∑ j ∈ range few, series p j * (cos x ^ 2) ^ j + ∑ x_1 ∈ range (modes + 1 - few), amp p (few + x_1) * cs p (few + x_1) x) * cos x ^ p
  linear_combination c + (cos x ^ p) ^ 2 * b

lemma wave_residual (hs : 0 < scale) (hp : p < 2) (x) :
    scale * (Ham (wave p) x - (2 * hop - z p) / scale * wave p x) =
      -((1 + p) / 2) * miss p * cos x ^ p - hop ^ (modes + 1) * cs p (modes + 1) x := by
  have tel (M) (h : M ≤ modes) :
      ∑ n ∈ range (M + 1), amp p n * (scale * (2 * n + p) ^ 2 + z p - hop * (4 * cos x ^ 2 - 2)) * cs p n x =
      -((1 + p) / 2) * miss p * cos x ^ p + hop ^ (M + 1) * (hop * y p (M + 1) * cs p M x - y p M * cs p (M + 1) x) := by
    induction M with
    --> h : 0 ≤ modes
    --> ⊢ ∑ n ∈ range (0 + 1), … = … + hop ^ (0 + 1) * (hop * y p (0 + 1) * cs p 0 x - y p 0 * cs p (0 + 1) x)
    | zero => simp [cs_low hp, amp, miss, wronskian]; /-> ⊢ (1 + ↑p) / 2 * y p 0 * (scale * ↑p ^ 2 + z p - hop * (4 * cos x ^ 2 - 2)) * cos x ^ p = -((1 + ↑p) / 2 * ((2 - ↑p) * hop ^ 2 * y p 1 - (z p + ↑p * (scale - hop)) * y p 0) * cos x ^ p) + hop * (hop * y p 1 * cos x ^ p - y p 0 * (cos x ^ p * (-1 - 2 * ↑p + (2 + 2 * ↑p) * cos x ^ 2))) -/ interval_cases p <;> push_cast <;> ring
    --> ih : M ≤ modes → ∑ n ∈ range (M + 1), amp p n * (scale * (2 * ↑n + ↑p) ^ 2 + z p - hop * (4 * cos x ^ 2 - 2)) * cs p n x = -((1 + ↑p) / 2) * miss p * cos x ^ p + hop ^ (M + 1) * (hop * y p (M + 1) * cs p M x - y p M * cs p (M + 1) x)
    --> h : M + 1 ≤ modes
    --> ⊢ ∑ n ∈ range (M + 1 + 1), … = … + hop ^ (M + 1 + 1) * (hop * y p (M + 1 + 1) * cs p (M + 1) x - y p (M + 1) * cs p (M + 1 + 1) x)
    | succ M ih => rw [sum_range_succ, ih (by omega), cs_rec, y_rec p h, amp, if_neg M.succ_ne_zero]; push_cast; /-> ⊢ … + hop ^ (M + 1) * (hop * y p (M + 1) * cs p M x - ((scale * (2 * (↑M + 1) + ↑p) ^ 2 + z p) * y p (M + 1) - hop ^ 2 * y p (M + 1 + 1)) * cs p (M + 1) x) + 1 * (hop ^ (M + 1) * y p (M + 1)) * (scale * (2 * (↑M + 1) + ↑p) ^ 2 + z p - hop * (4 * cos x ^ 2 - 2)) * cs p (M + 1) x = -((1 + ↑p) / 2) * miss p * cos x ^ p + hop ^ (M + 1 + 1) * (… - y p (M + 1) * ((4 * cos x ^ 2 - 2) * cs p (M + 1) x - cs p M x)) -/ ring
  have d1 : deriv (wave p) = fun x => ∑ n ∈ range (modes + 1), amp p n * (-sin ((2 * n + p) * x) * (2 * n + p)) :=
    funext fun x => (HasDerivAt.fun_sum fun n _ => (hasDerivAt_const_mul _).cos.const_mul _).deriv
  have d2 : deriv (deriv (wave p)) x = ∑ n ∈ range (modes + 1), amp p n * (-(cs p n x * (2 * n + p)) * (2 * n + p)) :=
    d1 ▸ (HasDerivAt.fun_sum fun n _ => ((hasDerivAt_const_mul _).sin.fun_neg.mul_const _).const_mul _).deriv
  have y0 : y p (modes + 1) = 0 := by rw [y, down]; /-> ⊢ (if modes + 1 - (modes + 1) = 0 then 0 else if modes + 1 - (modes + 1) = 1 then 1 else (scale * (2 * ↑(modes + 2 - (modes + 1 - (modes + 1))) + ↑p) ^ 2 + z p) * down p (modes + 1 - (modes + 1) - 1) - hop ^ 2 * down p (modes + 1 - (modes + 1) - 2)) = 0 -/ simp
  have y1 : y p modes = 1 := by rw [y, down]; /-> ⊢ (if modes + 1 - modes = 0 then 0 else if modes + 1 - modes = 1 then 1 else (scale * (2 * ↑(modes + 2 - (modes + 1 - modes)) + ↑p) ^ 2 + z p) * down p (modes + 1 - modes - 1) - hop ^ 2 * down p (modes + 1 - modes - 2)) = 1 -/ simp
  refine .trans ?_ ((tel modes le_rfl).trans (by rw [y0, y1]; /-> ⊢ … + hop ^ (modes + 1) * (hop * 0 * cs p modes x - 1 * cs p (modes + 1) x) = -((1 + ↑p) / 2) * miss p * cos x ^ p - … -/ ring))
  --> ⊢ … = ∑ n ∈ range (modes + 1), amp p n * (scale * (2 * ↑n + ↑p) ^ 2 + z p - hop * (4 * cos x ^ 2 - 2)) * cs p n x
  simp only [Ham, d2, wave, mul_sum, ← sum_neg_distrib, ← sum_add_distrib, ← sum_sub_distrib, sin_sq, depth_eq]
  --> ⊢ ∑ i ∈ range (modes + 1), scale * (-(amp p i * (-(cs p i x * (2 * ↑i + ↑p)) * (2 * ↑i + ↑p))) + 4 * hop / scale * (1 - cos x ^ 2) * (amp p i * cs p i x) - (2 * hop - z p) / scale * (amp p i * cs p i x)) = …
  refine sum_congr rfl fun n _ => ?_
  --> n : ℕ;  x✝ : n ∈ range (modes + 1)
  --> ⊢ scale * (-(amp p n * (-(cs p n x * (2 * ↑n + ↑p)) * (2 * ↑n + ↑p))) + 4 * hop / scale * (1 - cos x ^ 2) * (amp p n * cs p n x) - (2 * hop - z p) / scale * (amp p n * cs p n x)) = …
  field_simp; /-> ⊢ amp p n * cs p n x * (scale * (2 * ↑n + ↑p) ^ 2 + 4 * hop * (1 - cos x ^ 2) - (2 * hop - z p)) = amp p n * cs p n x * … -/ ring

theorem wave_trial (F : Facts) (hp : p < 2) (h : |miss p| ≤ budget p 0) :
    Trial p ((2 * hop - z p) / scale) delta (wave p) := by
  have ge := wave_ge F hp
  --> ge : ∀ (x : ℝ), least p * (cos x ^ p) ^ 2 ≤ wave p x * cos x ^ p
  obtain ⟨⟨hs, -⟩, -, f1, -, -, -, -, -, -, f2, -⟩ := F
  --> hs : 0 < scale;  f1 : ∀ p < 2, 0 < least p ∧ ∀ j < few, 0 ≤ series p j
  --> f2 : ∀ p < 2, budget p 0 + |hop ^ (modes + 1)| * (2 * ↑(modes + 1) + 1) ≤ scale * delta * least p
  have hl := (f1 p hp).1
  --> hl : 0 < least p
  refine ⟨⟨by unfold Sm wave cs; fun_prop, fun x => ?_⟩, by simp [wave, cs], fun x hx => ?_, fun x => ?_⟩
  --> x : ℝ  ⊢ wave p (x + π) = (-1) ^ p * wave p x
  · simp only [wave, mul_sum, cs]
    --> ⊢ ∑ n ∈ range (modes + 1), amp p n * cos ((2 * ↑n + ↑p) * (x + π)) = ∑ i ∈ range (modes + 1), (-1) ^ p * (amp p i * cos ((2 * ↑i + ↑p) * x))
    refine sum_congr rfl fun n _ => ?_
    --> n : ℕ;  x✝ : n ∈ range (modes + 1)
    --> ⊢ amp p n * cos ((2 * ↑n + ↑p) * (x + π)) = (-1) ^ p * (amp p n * cos ((2 * ↑n + ↑p) * x))
    rw [show (2 * n + p) * (x + π) = (2 * n + p) * x + p * π + n * (2 * π) by ring, cos_add_nat_mul_two_pi,
      cos_add_nat_mul_pi]; /-> ⊢ amp p n * ((-1) ^ p * cos ((2 * ↑n + ↑p) * x)) = (-1) ^ p * (amp p n * cos ((2 * ↑n + ↑p) * x)) -/ ring
  --> x : ℝ;  hx : 0 < cos x ^ p  ⊢ 0 < wave p x
  · exact pos_of_mul_pos_left (lt_of_lt_of_le (by positivity) (ge x)) hx.le
  --> x : ℝ  ⊢ |Ham (wave p) x - (2 * hop - z p) / scale * wave p x| ≤ delta * |wave p x|
  · have a : least p * |cos x ^ p| ≤ |wave p x| := by
      obtain h | h := eq_or_ne (cos x ^ p) 0; /-> h : cos x ^ p = 0 -/ simp [h]
      --> h : cos x ^ p ≠ 0
      refine le_of_mul_le_mul_right ?_ (abs_pos.2 h)
      --> ⊢ least p * |cos x ^ p| * |cos x ^ p| ≤ |wave p x| * |cos x ^ p|
      rw [mul_assoc, abs_mul_abs_self, ← abs_mul, ← sq]; /-> ⊢ least p * (cos x ^ p) ^ 2 ≤ |wave p x * cos x ^ p| -/ exact (ge x).trans (le_abs_self _)
    have b : |-((1 + p) / 2 : ℝ)| ≤ 1 := by interval_cases p <;> norm_num [abs_le]
    have := delta_pos
    --> this : 0 < delta
    refine le_of_mul_le_mul_left ?_ hs
    --> ⊢ scale * |Ham (wave p) x - (2 * hop - z p) / scale * wave p x| ≤ scale * (delta * |wave p x|)
    conv_lhs => rw [← abs_of_pos hs, ← abs_mul, abs_of_pos hs, wave_residual hs hp]
    --> ⊢ |-((1 + ↑p) / 2) * miss p * cos x ^ p - hop ^ (modes + 1) * cs p (modes + 1) x| ≤ scale * (delta * |wave p x|)
    grw [abs_sub, abs_mul, abs_mul, abs_mul, b, h, cs_le hp, ← a]
    --> ⊢ 1 * budget p 0 * |cos x ^ p| + |hop ^ (modes + 1)| * ((2 * ↑(modes + 1) + 1) * |cos x ^ p|) ≤ scale * (delta * (least p * |cos x ^ p|))
    linear_combination |cos x ^ p| * f2 p hp

/-! ## 3. Long arithmetic

The residual `miss p` is far too small for one ball to resolve, so numerics.py works with series in `t = 2^-8128`. -/

def ev (w : ℝ) (L : ℕ) (a : ℕ → ℝ) := ∑ j ∈ range L, a j * w ^ j
def val (a : ℕ → ℝ) := ev t limbs a
def Small (a : ℕ → ℝ) := ∑ j ∈ range limbs, |a j| ≤ G
def cauchy (a b : ℕ → ℝ) (j : ℕ) := ∑ h ∈ range (j + 1), a h * b (j - h)
def cut (L : ℕ) (a : ℕ → ℝ) (j : ℕ) := if j < L then a j else 0
def carries (L : ℕ) (a : ℕ → ℝ) (j : ℕ) := if 0 < j ∧ j < L then carry (cut L a j) (cut L a (j + 1)) else 0
def tidy (L : ℕ) (a : ℕ → ℝ) (j : ℕ) := cut L a j + carries L a (j + 1) - B * carries L a j

variable {a b : ℕ → ℝ} {L K : ℕ} {w : ℝ}

lemma one_le_B : 1 ≤ B := by rw [B]; /-> ⊢ 1 ≤ 2 ^ 8128 -/ exact one_le_pow₀ one_le_two
lemma t_pos : 0 < t := one_div_pos.2 (one_pos.trans_le one_le_B)
lemma t_anti (h : L ≤ K) : t ^ K ≤ t ^ L :=
  pow_le_pow_of_le_one t_pos.le (div_le_one_of_le₀ one_le_B (zero_le_one.trans one_le_B)) h
lemma G_pos : 0 < G := mul_pos (one_pos.trans_le one_le_B) (by norm_num)

lemma ev_add : ev w L (fun j => a j + b j) = ev w L a + ev w L b := by simp [ev, add_mul, sum_add_distrib]
lemma ev_sub : ev w L (fun j => a j - b j) = ev w L a - ev w L b := by simp [ev, sub_mul]

lemma ev_short (h : L ≤ K) (h0 : ∀ j < K, L ≤ j → a j = 0) : ev w K a = ev w L a :=
  (sum_subset (range_mono h) fun j h1 h2 => by rw [h0 j (mem_range.1 h1) (by simpa using h2), zero_mul]).symm

lemma val_cut (h : L ≤ limbs) : val (cut L a) = ev t L a :=
  (ev_short h fun j _ h => if_neg h.not_gt).trans (sum_congr rfl fun j h => by simp [mem_range.1 h])

lemma ev_cauchy : ev w L (cauchy a b) = ev w L fun i => a i * ev w (L - i) b := by
  simp only [ev, cauchy, sum_mul, mul_sum]
  --> ⊢ ∑ j ∈ range L, ∑ i ∈ range (j + 1), a i * b (j - i) * w ^ j = ∑ x ∈ range L, ∑ i ∈ range (L - x), a x * (b i * w ^ i) * w ^ x
  rw [← sum_range_diag_flip]
  --> ⊢ … = ∑ m ∈ range L, ∑ k ∈ range (m + 1), a k * (b (m - k) * w ^ (m - k)) * w ^ k
  refine sum_congr rfl fun j _ => sum_congr rfl fun i h => ?_
  --> j : ℕ;  x✝ : j ∈ range L;  i : ℕ;  h : i ∈ range (j + 1)
  --> ⊢ a i * b (j - i) * w ^ j = a i * (b (j - i) * w ^ (j - i)) * w ^ i
  rw [← pow_sub_mul_pow w (mem_range_succ_iff.1 h)]; /-> ⊢ a i * b (j - i) * (w ^ (j - i) * w ^ i) = a i * (b (j - i) * w ^ (j - i)) * w ^ i -/ ring

lemma val_tidy (h : L ≤ limbs) : val (tidy L a) = ev t L a := by
  have bt : B * t = 1 := mul_one_div_cancel (one_pos.trans_le one_le_B).ne'
  have tel (n) : ev t n (tidy L a) = ev t n (cut L a) + B * carries L a n * t ^ n := by
    induction n with
    --> ⊢ ev t 0 (tidy L a) = ev t 0 (cut L a) + B * carries L a 0 * t ^ 0
    | zero => simp [ev, carries]
    | succ n ih =>
      --> ih : ev t n (tidy L a) = ev t n (cut L a) + B * carries L a n * t ^ n
      --> ⊢ ev t (n + 1) (tidy L a) = ev t (n + 1) (cut L a) + B * carries L a (n + 1) * t ^ (n + 1)
      simp only [ev, sum_range_succ] at ih ⊢
      --> ih : ∑ j ∈ range n, tidy L a j * t ^ j = ∑ j ∈ range n, cut L a j * t ^ j + B * carries L a n * t ^ n
      --> ⊢ ∑ j ∈ range n, tidy L a j * t ^ j + tidy L a n * t ^ n = ∑ j ∈ range n, cut L a j * t ^ j + cut L a n * t ^ n + …
      rw [ih, tidy]; /-> ⊢ ∑ j ∈ range n, cut L a j * t ^ j + B * carries L a n * t ^ n + (cut L a n + carries L a (n + 1) - B * carries L a n) * t ^ n = … -/ linear_combination -carries L a (n + 1) * t ^ n * bt
  rw [val, tel, ← val, val_cut h]; /-> ⊢ ev t L a + B * carries L a limbs * t ^ limbs = ev t L a -/ simp [carries, h.not_gt]

lemma dot_le {e : ℝ} (h : ∑ j ∈ range K, |a j| ≤ G) (he : 0 ≤ e) (hb : ∀ j < K, |b j| ≤ |a j| * e) :
    |∑ j ∈ range K, b j| ≤ G * e := by
  grw [abs_sum_le_sum_abs, sum_le_sum fun j h => hb j (mem_range.1 h), ← sum_mul, h]

lemma Small.trunc (ha : Small a) (h : L ≤ limbs) : |ev t L a - val a| ≤ G * t ^ L := by
  have := t_pos
  --> this : 0 < t
  rw [← val_cut h, val, val, ← ev_sub]
  --> ⊢ |ev t limbs fun j => cut L a j - a j| ≤ G * t ^ L
  refine dot_le ha (by positivity) fun j _ => ?_
  --> j : ℕ;  x✝ : j < limbs  ⊢ |(fun j => cut L a j - a j) j * t ^ j| ≤ |a j| * t ^ L
  simp only [cut]; split_ifs with hj
  --> hj : j < L  ⊢ |(a j - a j) * t ^ j| ≤ |a j| * t ^ L
  · rw [sub_self, zero_mul, abs_zero]; /-> ⊢ 0 ≤ |a j| * t ^ L -/ positivity
  --> hj : ¬j < L  ⊢ |(0 - a j) * t ^ j| ≤ |a j| * t ^ L
  · grw [zero_sub, abs_mul, abs_neg, abs_of_pos (pow_pos t_pos j), t_anti (not_lt.1 hj)]

lemma Small.le (ha : Small a) : |val a| ≤ G := by simpa [ev] using ha.trunc (Nat.zero_le _)

lemma Small.mul (ha : Small a) (hb : Small b) (h : L ≤ limbs) :
    |ev t L (cauchy a b) - val a * val b| ≤ t ^ L * G ^ 2 := by
  have := t_pos; have := G_pos
  --> this✝ : 0 < t;  this : 0 < G
  rw [ev_cauchy, ← ev_short h fun j _ h => by simp [ev, Nat.sub_eq_zero_of_le h], val, ev, ev, sum_mul,
    ← sum_sub_distrib]
  --> ⊢ |∑ x ∈ range limbs, (a x * ev t (L - x) b * t ^ x - a x * t ^ x * val b)| ≤ t ^ L * G ^ 2
  refine (dot_le (e := G * t ^ L) ha (by positivity) fun j _ => ?_).trans_eq (by ring)
  --> j : ℕ;  x✝ : j < limbs  ⊢ |a j * ev t (L - j) b * t ^ j - a j * t ^ j * val b| ≤ |a j| * (G * t ^ L)
  calc _ = |a j * ((ev t (L - j) b - val b) * t ^ j)| := by congr 1; /-> ⊢ a j * ev t (L - j) b * t ^ j - a j * t ^ j * val b = a j * ((ev t (L - j) b - val b) * t ^ j) -/ ring
    _ ≤ _ := by
      grw [abs_mul, abs_mul, hb.trunc (L := L - j) (by omega), abs_of_pos (pow_pos t_pos j), mul_assoc, ← pow_add,
        t_anti (show L ≤ L - j + j by omega)]

/-- The table of powers is accurate. -/
lemma power_near (F : Facts) (hp : p < 2) (l) :
    l < 9 → ∀ k ≤ 2 ^ l, k ≤ block → |val (powerAt l p k) - z p ^ k| ≤ powerError l := by
  obtain ⟨⟨-, -, -, -, -, f0, -⟩, -, -, f1, -⟩ := F
  --> f0 : 0 < limbs
  --> f1 : ∀ l < 9, ∀ p < 2, ∀ k < min (2 ^ l) block + 1, ∑ j ∈ range limbs, |powerAt l p k j| ≤ G
  have := G_pos
  --> this : 0 < G
  induction l with
  --> ⊢ 0 < 9 → ∀ k ≤ 2 ^ 0, k ≤ block → |val (powerAt 0 p k) - z p ^ k| ≤ powerError 0
  | zero => intro _ k h _; /-> a✝¹ : 0 < 9;  k : ℕ;  h : k ≤ 2 ^ 0;  a✝ : k ≤ block -/ interval_cases k <;> simp [val, ev, powerAt, power0, powerError, z, f0]
  | succ l ih =>
    --> ih : l < 9 → ∀ k ≤ 2 ^ l, k ≤ block → |val (powerAt l p k) - z p ^ k| ≤ powerError l
    --> ⊢ l + 1 < 9 → ∀ k ≤ 2 ^ (l + 1), k ≤ block → |val (powerAt (l + 1) p k) - z p ^ k| ≤ powerError (l + 1)
    intro hl k h hk
    --> hl : l + 1 < 9;  k : ℕ;  h : k ≤ 2 ^ (l + 1);  hk : k ≤ block
    have e : powerAt (l + 1) p k = fun j => if k ≤ 2 ^ l then powerAt l p k j else
        tidy limbs (cauchy (powerAt l p (2 ^ l)) (powerAt l p (k - 2 ^ l))) j := by
      have : l < 8 := by omega
      unfold powerAt; interval_cases l <;> simp only [Nat.reduceAdd, Nat.reduceEqDiff, Nat.reducePow, ↓reduceIte] <;> rfl
    replace ih := ih (by omega)
    --> ih : ∀ k ≤ 2 ^ l, k ≤ block → |val (powerAt l p k) - z p ^ k| ≤ powerError l
    have e0 := (abs_nonneg _).trans (ih 0 (by omega) (by omega))
    --> e0 : 0 ≤ powerError l
    rw [e, powerError, if_neg l.succ_ne_zero, Nat.add_sub_cancel]
    --> ⊢ |(val fun j => if k ≤ 2 ^ l then powerAt l p k j else tidy limbs (cauchy (powerAt l p (2 ^ l)) (powerAt l p (k - 2 ^ l))) j) - z p ^ k| ≤ t ^ limbs * G ^ 2 + powerError l * (2 * G + powerError l)
    by_cases c : k ≤ 2 ^ l <;> simp only [c, ↓reduceIte]
    --> c : k ≤ 2 ^ l
    --> ⊢ |(val fun j => powerAt l p k j) - z p ^ k| ≤ t ^ limbs * G ^ 2 + powerError l * (2 * G + powerError l)
    · have : 1 ≤ G := by rw [G]; /-> ⊢ 1 ≤ B * 1048576 -/ linarith [one_le_B]
      nlinarith [ih k c hk, mul_pos (pow_pos t_pos limbs) (pow_pos G_pos 2)]
    --> c : ¬k ≤ 2 ^ l  ⊢ |(val fun j => …) - z p ^ k| ≤ …
    have s1 : Small (powerAt l p (2 ^ l)) := f1 l (by omega) p hp _ (by omega)
    have s2 : Small (powerAt l p (k - 2 ^ l)) := f1 l (by omega) p hp _ (by omega)
    have split (s a b x y : ℝ) : s - y * x = s - a * b + ((a - x) * (b - (b - y)) + a * (b - y)) := by ring
    rw [val_tidy le_rfl, ← pow_sub_mul_pow (z p) (not_le.1 c).le,
      split _ (val (powerAt l p (2 ^ l))) (val (powerAt l p (k - 2 ^ l)))]
    --> ⊢ |ev t limbs … - val (powerAt l p (2 ^ l)) * val (powerAt l p (k - 2 ^ l)) + ((val (powerAt l p (2 ^ l)) - z p ^ 2 ^ l) * (val (powerAt l p (k - 2 ^ l)) - (val (powerAt l p (k - 2 ^ l)) - z p ^ (k - 2 ^ l))) + val (powerAt l p (2 ^ l)) * (val (powerAt l p (k - 2 ^ l)) - z p ^ (k - 2 ^ l)))| ≤ …
    grw [abs_add_le, s1.mul s2 le_rfl, abs_add_le, abs_mul, abs_mul, ih _ le_rfl (by omega), abs_sub _ (_ - _),
      ih (k - 2 ^ l) (by omega) (by omega), s1.le, s2.le]
    --> ⊢ t ^ limbs * G ^ 2 + (powerError l * (G + powerError l) + G * powerError l) ≤ …
    linarith

/-- The matrix `M` takes solutions of the recurrence from mode `m` to mode `n`, so it conserves Wronskians. -/
def Transfers (p n m : ℕ) (M : ℕ → ℕ → ℝ) :=
  ∀ a b, wronskian p n (M 0 0 * a + M 0 1 * b) (M 1 0 * a + M 1 1 * b) = wronskian p m a b

lemma poly_transfers (F : Facts) (p l) : l < 9 → (∀ i r c k, 2 ^ l < k → polyAt l p i r c k = 0) ∧ ∀ i,
    Transfers p (mode (2 ^ l * i)) (mode (2 ^ l * (i + 1))) fun r c => ev (z p) (2 ^ l + 1) (polyAt l p i r c) := by
  obtain ⟨⟨-, -, -, f0, f1, -⟩, -⟩ := F
  --> f0 : steps ≤ modes;  f1 : block ≤ 256
  induction l with
  | zero =>
    --> ⊢ 0 < 9 → (∀ (i r c k : ℕ), 2 ^ 0 < k → polyAt 0 p i r c k = 0) ∧ ∀ (i : ℕ), Transfers p (mode (2 ^ 0 * i)) (mode (2 ^ 0 * (i + 1))) fun r c => ev (z p) (2 ^ 0 + 1) (polyAt 0 p i r c)
    refine fun _ => ⟨fun i r c k (h : 1 < k) => by simp [polyAt, poly0, h], fun i a b => ?_⟩
    --> x✝ : 0 < 9;  i : ℕ;  a b : ℝ
    --> ⊢ wronskian p (mode (2 ^ 0 * i)) ((fun r c => …) 0 0 * a + (fun r c => ev (z p) (2 ^ 0 + 1) (polyAt 0 p i r c)) 0 1 * b) ((fun r c => ev (z p) (2 ^ 0 + 1) (polyAt 0 p i r c)) 1 0 * a + (fun r c => ev (z p) (2 ^ 0 + 1) (polyAt 0 p i r c)) 1 1 * b) = wronskian p (mode (2 ^ 0 * (i + 1))) a b
    obtain h | ⟨h, h1⟩ : mode (i + 1) = mode i ∨ mode (i + 1) = mode i + 1 ∧ mode i < modes := by
      simp only [mode, add_mul]; /-> ⊢ min ((i * block + 1 * block) / 256) steps = min (i * block / 256) steps ∨ min ((i * block + 1 * block) / 256) steps = min (i * block / 256) steps + 1 ∧ min (i * block / 256) steps < modes -/ omega
    · simp [ev, polyAt, poly0, h, sum_range_succ]
    · simp [ev, polyAt, poly0, h, sum_range_succ, wronskian, y_rec p h1]; /-> ⊢ (hop ^ 2) ^ mode i * (((scale * (2 * (↑(mode i) + 1) + ↑p) ^ 2 + z p) * a + -(hop ^ 2 * b)) * y p (mode i + 1) - a * ((scale * (2 * (↑(mode i) + 1) + ↑p) ^ 2 + z p) * y p (mode i + 1) - hop ^ 2 * y p (mode i + 1 + 1))) = (hop ^ 2) ^ (mode i + 1) * (a * y p (mode i + 1 + 1) - b * y p (mode i + 1)) -/ ring
  | succ l ih =>
    --> ih : l < 9 → (∀ (i r c k : ℕ), 2 ^ l < k → polyAt l p i r c k = 0) ∧ ∀ (i : ℕ), Transfers p (mode (2 ^ l * i)) (mode (2 ^ l * (i + 1))) fun r c => ev (z p) (2 ^ l + 1) (polyAt l p i r c)
    --> ⊢ l + 1 < 9 → (∀ (i r c k : ℕ), 2 ^ (l + 1) < k → polyAt (l + 1) p i r c k = 0) ∧ ∀ (i : ℕ), Transfers p (mode (2 ^ (l + 1) * i)) (mode (2 ^ (l + 1) * (i + 1))) fun r c => ev (z p) (2 ^ (l + 1) + 1) (polyAt (l + 1) p i r c)
    intro hl
    --> hl : l + 1 < 9
    obtain ⟨h0, ih⟩ := ih (by omega)
    --> h0 : ∀ (i r c k : ℕ), 2 ^ l < k → polyAt l p i r c k = 0
    --> ih : ∀ (i : ℕ), Transfers p (mode (2 ^ l * i)) (mode (2 ^ l * (i + 1))) fun r c => ev (z p) (2 ^ l + 1) (polyAt l p i r c)
    have e (i r c k) : polyAt (l + 1) p i r c k = if 2 ^ (l + 1) < k then 0 else
        cauchy (polyAt l p (2 * i) r 0) (polyAt l p (2 * i + 1) 0 c) k +
        cauchy (polyAt l p (2 * i) r 1) (polyAt l p (2 * i + 1) 1 c) k := by
      have : l < 8 := by omega
      unfold polyAt; interval_cases l <;> simp only [Nat.reduceAdd, Nat.reduceEqDiff, Nat.reducePow, ↓reduceIte] <;> rfl
    have mul (i j r m c) : ev (z p) (2 ^ (l + 1) + 1) (cauchy (polyAt l p i r m) (polyAt l p j m c)) =
        ev (z p) (2 ^ l + 1) (polyAt l p i r m) * ev (z p) (2 ^ l + 1) (polyAt l p j m c) := by
      have := l.two_pow_pos
      --> this : 0 < 2 ^ l
      rw [ev_cauchy, ev_short (L := 2 ^ l + 1) (by omega) fun k _ h => by rw [h0 _ _ _ _ h, zero_mul], ev, ev, sum_mul]
      --> ⊢ ∑ j_1 ∈ range (2 ^ l + 1), polyAt l p i r m j_1 * ev (z p) (2 ^ (l + 1) + 1 - j_1) (polyAt l p j m c) * z p ^ j_1 = ∑ i_1 ∈ range (2 ^ l + 1), polyAt l p i r m i_1 * z p ^ i_1 * …
      refine sum_congr rfl fun k hk => ?_
      --> k : ℕ;  hk : k ∈ range (2 ^ l + 1)
      --> ⊢ polyAt l p i r m k * ev (z p) (2 ^ (l + 1) + 1 - k) (polyAt l p j m c) * z p ^ k = polyAt l p i r m k * z p ^ k * …
      rw [ev_short (L := 2 ^ l + 1) (by have := mem_range.1 hk; omega) fun k _ => h0 _ _ _ k]; /-> ⊢ (polyAt l p i r m k * ev (z p) (2 ^ l + 1) fun k => polyAt l p j m c k) * z p ^ k = … -/ ring
    have prod (i r c) : ev (z p) (2 ^ (l + 1) + 1) (polyAt (l + 1) p i r c) = ev (z p) (2 ^ (l + 1) + 1) fun k =>
        cauchy (polyAt l p (2 * i) r 0) (polyAt l p (2 * i + 1) 0 c) k +
        cauchy (polyAt l p (2 * i) r 1) (polyAt l p (2 * i + 1) 1 c) k :=
      sum_congr rfl fun k h => by rw [e, if_neg (mem_range_succ_iff.1 h).not_gt]
    refine ⟨fun i r c k h => by rw [e, if_pos h], fun i a b => ?_⟩
    --> i : ℕ;  a b : ℝ
    --> ⊢ wronskian p (mode (2 ^ (l + 1) * i)) ((fun r c => …) 0 0 * a + (fun r c => ev (z p) (2 ^ (l + 1) + 1) (polyAt (l + 1) p i r c)) 0 1 * b) ((fun r c => ev (z p) (2 ^ (l + 1) + 1) (polyAt (l + 1) p i r c)) 1 0 * a + (fun r c => ev (z p) (2 ^ (l + 1) + 1) (polyAt (l + 1) p i r c)) 1 1 * b) = wronskian p (mode (2 ^ (l + 1) * (i + 1))) a b
    rw [show 2 ^ (l + 1) * (i + 1) = 2 ^ l * (2 * i + 1 + 1) by ring, ← ih, ← ih]
    simp only [prod, ev_add, mul]; congr 1 <;> ring_nf

/-- One block changes the Wronskian only by its rounding. -/
lemma block_near (F : Facts) (hp : p < 2) {s k} (hs : s < segments) (hk : k < 16) :
    let Ω k := wronskian p (mode (256 * (16 * s + k))) (val (stateAt k p s 0)) (val (stateAt k p s 1))
    |Ω k - Ω (k + 1)| ≤ 2 * rounding s * weight p (mode (256 * (16 * s + k))) := by
  have pw := power_near F hp 8 (by omega)
  --> pw : ∀ k ≤ 2 ^ 8, k ≤ block → |val (powerAt 8 p k) - z p ^ k| ≤ powerError 8
  have tr := (poly_transfers F p 8 (by omega)).2 (16 * s + k)
  --> tr : Transfers p (mode (2 ^ 8 * (16 * s + k))) (mode (2 ^ 8 * (16 * s + k + 1))) fun r c => ev (z p) (2 ^ 8 + 1) (polyAt 8 p (16 * s + k) r c)
  obtain ⟨⟨-, -, -, -, f0, -, f1⟩, -, -, f4, f2, f3, -⟩ := F
  --> f0 : block ≤ 256;  f1 : ∀ s < segments, size s ≤ limbs
  --> f4 : ∀ l < 9, ∀ p < 2, ∀ k < min (2 ^ l) block + 1, ∑ j ∈ range limbs, |powerAt l p k j| ≤ G
  --> f2 : ∀ b < 16 * segments, ∀ p < 2, ∀ r < 2, ∀ c < 2, ∑ j ∈ range limbs, |entry p b r c j| ≤ G ∧ ∑ k ∈ range (block + 1), |coef p b r c k| ≤ G ∧ ∀ k < 256 - block, coef p b r c (block + 1 + k) = 0
  --> f3 : ∀ k < 17, ∀ s < segments, ∀ p < 2, ∀ r < 2, ∑ j ∈ range limbs, |stateAt k p s r j| ≤ G
  have hL := f1 s hs
  --> hL : size s ≤ limbs
  have := G_pos; have := t_pos; have := (abs_nonneg _).trans (pw 0 (by omega) (by omega))
  --> this✝¹ : 0 < G;  this✝ : 0 < t;  this : 0 ≤ powerError 8
  have term {r c} (hr : r < 2) (hc : c < 2) :
      |ev t (size s) (cauchy (entry p (16 * s + k) r c) (stateAt (k + 1) p s c)) -
        ev (z p) (2 ^ 8 + 1) (polyAt 8 p (16 * s + k) r c) * val (stateAt (k + 1) p s c)| ≤ rounding s := by
    obtain ⟨s1 : Small _, h1, h2⟩ := f2 (16 * s + k) (by omega) p hp r hr c hc
    --> s1 : Small (entry p (16 * s + k) r c)
    --> h1 : ∑ k_1 ∈ range (block + 1), |coef p (16 * s + k) r c k_1| ≤ G
    --> h2 : ∀ k_1 < 256 - block, coef p (16 * s + k) r c (block + 1 + k_1) = 0
    have s2 : Small _ := f3 (k + 1) (by omega) s hs p hp c hc
    --> s2 : Small (stateAt (k + 1) p s c)
    have e (b) : entry p b r c =
      tidy (size (b / 16)) fun j => ∑ k ∈ range (block + 1), polyAt 8 p b r c k * powerAt 8 p k j := rfl
    have near : |val (entry p (16 * s + k) r c) - ev (z p) (2 ^ 8 + 1) (polyAt 8 p (16 * s + k) r c)| ≤
        G * (t ^ size s * G + powerError 8) := by
      rw [ev_short (L := block + 1) (by omega) fun j h1 h => Nat.add_sub_cancel' h ▸ h2 _ (by omega), e,
        show (16 * s + k) / 16 = s by omega, val_tidy hL]
      --> ⊢ |(ev t (size s) fun j => ∑ k_1 ∈ range (block + 1), polyAt 8 p (16 * s + k) r c k_1 * powerAt 8 p k_1 j) - ev (z p) (block + 1) (polyAt 8 p (16 * s + k) r c)| ≤ G * (t ^ size s * G + powerError 8)
      simp only [ev, sum_mul, mul_assoc]
      --> ⊢ |∑ x ∈ range (size s), ∑ x_1 ∈ range (block + 1), polyAt 8 p (16 * s + k) r c x_1 * (powerAt 8 p x_1 x * t ^ x) - ∑ j ∈ range (block + 1), polyAt 8 p (16 * s + k) r c j * z p ^ j| ≤ G * (t ^ size s * G + powerError 8)
      rw [sum_comm, ← sum_sub_distrib]
      --> ⊢ |∑ x ∈ range (block + 1), (∑ x_1 ∈ range (size s), polyAt 8 p (16 * s + k) r c x * (powerAt 8 p x x_1 * t ^ x_1) - polyAt 8 p (16 * s + k) r c x * z p ^ x)| ≤ G * (t ^ size s * G + powerError 8)
      refine dot_le h1 (by positivity) fun j hj => ?_
      --> j : ℕ;  hj : j < block + 1
      --> ⊢ |∑ x ∈ range (size s), polyAt 8 p (16 * s + k) r c j * (powerAt 8 p j x * t ^ x) - polyAt 8 p (16 * s + k) r c j * z p ^ j| ≤ |coef p (16 * s + k) r c j| * (t ^ size s * G + powerError 8)
      have s3 : Small _ := f4 8 (by omega) p hp j (by omega)
      --> s3 : Small (powerAt 8 p j)
      grw [← mul_sum, ← ev, ← mul_sub, abs_mul, abs_sub_le _ (val (powerAt 8 p j)), s3.trunc hL,
        pw j (by omega) (by omega), coef, mul_comm G]
    grw [abs_sub_le _ (val (entry p (16 * s + k) r c) * val (stateAt (k + 1) p s c)), s1.mul s2 hL, ← sub_mul, abs_mul,
      near, s2.le, rounding]
  have e (r) : stateAt k p s r = tidy (size s) fun j => cauchy (entry p (16 * s + k) r 0) (stateAt (k + 1) p s 0) j +
      cauchy (entry p (16 * s + k) r 1) (stateAt (k + 1) p s 1) j := by
    unfold stateAt; interval_cases k <;> simp only [Nat.reduceAdd, Nat.reduceEqDiff, ↓reduceIte] <;> rfl
  have lin (n a b c d a' b' c' d') : wronskian p n (a + b) (c + d) - wronskian p n (a' + b') (c' + d') =
      (hop ^ 2) ^ n * ((a - a' + (b - b')) * y p (n + 1) + (c - c' + (d - d')) * -y p n) := by unfold wronskian; /-> ⊢ (hop ^ 2) ^ n * ((a + b) * y p (n + 1) - (c + d) * y p n) - (hop ^ 2) ^ n * ((a' + b') * y p (n + 1) - (c' + d') * y p n) = … -/ ring
  refine le_of_eq_of_le (congrArg (|_ - ·|) (tr _ _).symm) ?_
  simp only [e, val_tidy hL, ev_add]
  rw [show 2 ^ 8 * (16 * s + k) = 256 * (16 * s + k) by omega, lin, abs_mul, abs_of_nonneg (by positivity)]
  grw [abs_add_le, abs_mul, abs_mul, abs_add_le, abs_add_le, term two_pos two_pos, term two_pos one_lt_two,
    term one_lt_two two_pos, term one_lt_two one_lt_two, abs_neg, weight]
  --> ⊢ (hop ^ 2) ^ mode (256 * (16 * s + k)) * ((rounding s + rounding s) * |y p (mode (256 * (16 * s + k)) + 1)| + (rounding s + rounding s) * |y p (mode (256 * (16 * s + k)))|) ≤ 2 * rounding s * ((hop ^ 2) ^ mode (256 * (16 * s + k)) * (|y p (mode (256 * (16 * s + k)) + 1)| + |y p (mode (256 * (16 * s + k)))|))
  linarith

/-- Going down through the checkpoints, the Wronskian stays within its budget. -/
theorem miss_le (F : Facts) (hp : p < 2) : |miss p| ≤ budget p 0 := by
  have ⟨⟨_, _, _, _, _, f0, _⟩, _, _, _, _, f1, f2, f3, f4, _⟩ := F
  --> left✝⁸ : 0 < scale;  left✝⁷ : 0 < few;  left✝⁶ : few ≤ modes + 1;  left✝⁵ : steps ≤ modes
  --> left✝⁴ : block ≤ 256;  f0 : 0 < limbs;  right✝¹ : ∀ s < segments, size s ≤ limbs
  --> left✝³ : 8 * odd + 4 * odd ^ 2 ≤ 4 * hop / scale ∧ (2 * hop - z 1) / scale ≤ 1 + 6 * odd
  --> left✝² : ∀ p < 2, 0 < least p ∧ ∀ j < few, 0 ≤ series p j
  --> left✝¹ : ∀ l < 9, ∀ p < 2, ∀ k < min (2 ^ l) block + 1, ∑ j ∈ range limbs, |powerAt l p k j| ≤ G
  --> left✝ : ∀ b < 16 * segments, ∀ p < 2, ∀ r < 2, ∀ c < 2, ∑ j ∈ range limbs, |entry p b r c j| ≤ G ∧ ∑ k ∈ range (block + 1), |coef p b r c k| ≤ G ∧ ∀ k < 256 - block, coef p b r c (block + 1 + k) = 0
  --> f1 : ∀ k < 17, ∀ s < segments, ∀ p < 2, ∀ r < 2, ∑ j ∈ range limbs, |stateAt k p s r j| ≤ G
  --> f2 : ∀ s < segments, ∀ p < 2, ∀ c < 2, ∑ j ∈ range limbs, |mark p s c j| ≤ G
  --> f3 : ∀ p < 2, |wronskian p (mode (4096 * segments)) (marked p segments 0) (marked p segments 1)| ≤ budget p segments
  --> f4 : ∀ s < segments, ∀ p < 2, |marked p s 0| * (budget p (s + 1) + ∑ k ∈ range 16, 2 * rounding s * weight p (mode (256 * (16 * s + k)))) + weight p (mode (4096 * s)) * (|∑ j ∈ range limbs, cross p s j * t ^ j| + 2 * (t ^ limbs * G ^ 2)) < |∑ j ∈ range limbs, stateAt 0 p s 0 j * t ^ j| * budget p s
  --> right✝ : (∀ p < 2, budget p 0 + |hop ^ (modes + 1)| * (2 * ↑(modes + 1) + 1) ≤ scale * delta * least p) ∧ True
  have (s) (hs : s ≤ segments) : |wronskian p (mode (4096 * s)) (marked p s 0) (marked p s 1)| ≤ budget p s := by
    induction hs using Nat.decreasingInduction with
    --> ⊢ |wronskian p (mode (4096 * segments)) (marked p segments 0) (marked p segments 1)| ≤ budget p segments
    | self => exact f3 p hp
    | of_succ s hs ih =>
      --> hs : s < segments
      --> ih : |wronskian p (mode (4096 * (s + 1))) (marked p (s + 1) 0) (marked p (s + 1) 1)| ≤ budget p (s + 1)
      have h := dist_le_range_sum_of_dist_le (f := fun k => wronskian p (mode (256 * (16 * s + k)))
        (val (stateAt k p s 0)) (val (stateAt k p s 1))) 16 (block_near F hp hs)
      --> h : dist (wronskian p (mode (256 * (16 * s + 0))) (val (stateAt 0 p s 0)) (val (stateAt 0 p s 1))) (wronskian p (mode (256 * (16 * s + 16))) (val (stateAt 16 p s 0)) (val (stateAt 16 p s 1))) ≤ ∑ i ∈ range 16, 2 * rounding s * weight p (mode (256 * (16 * s + i)))
      have top (r) : val (stateAt 16 p s r) = marked p (s + 1) r := by
        unfold stateAt; simp only [Nat.reduceEqDiff, ↓reduceIte]; /-> ⊢ (val fun j => state16 p s r j) = marked p (s + 1) r -/ rfl
      rw [show 256 * (16 * s + 0) = 4096 * s by omega, show 256 * (16 * s + 16) = 4096 * (s + 1) by omega, top, top] at h
      --> h : dist (wronskian p (mode (4096 * s)) (val (stateAt 0 p s 0)) (val (stateAt 0 p s 1))) (wronskian p (mode (4096 * (s + 1))) (marked p (s + 1) 0) (marked p (s + 1) 1)) ≤ …
      replace h := (sub_le_iff_le_add'.1 ((abs_sub_abs_le_abs_sub _ _).trans h)).trans (add_le_add ih le_rfl)
      --> h : |wronskian p (mode (4096 * s)) (val (stateAt 0 p s 0)) (val (stateAt 0 p s 1))| ≤ budget p (s + 1) + …
      have m (r c hr hc) := abs_le.1 (Small.mul (f1 0 (by omega) s hs p hp r hr) (f2 s hs p hp c hc) le_rfl)
      --> m : ∀ (r c : ℕ), r < 2 → c < 2 → -(t ^ limbs * G ^ 2) ≤ ev t limbs (cauchy (stateAt 0 p s r) (mark p s c)) - val (stateAt 0 p s r) * val (mark p s c) ∧ ev t limbs (cauchy (stateAt 0 p s r) (mark p s c)) - val (stateAt 0 p s r) * val (mark p s c) ≤ t ^ limbs * G ^ 2
      have e : cross p s = tidy limbs fun j =>
        cauchy (stateAt 0 p s 0) (mark p s 1) j - cauchy (stateAt 0 p s 1) (mark p s 0) j := rfl
      have x : |val (stateAt 0 p s 1) * val (mark p s 0) - val (stateAt 0 p s 0) * val (mark p s 1)| ≤
          |val (cross p s)| + 2 * (t ^ limbs * G ^ 2) := by
        have := (congrArg val e).trans ((val_tidy le_rfl).trans ev_sub)
        --> this : val (cross p s) = ev t limbs (cauchy (stateAt 0 p s 0) (mark p s 1)) - ev t limbs (cauchy (stateAt 0 p s 1) (mark p s 0))
        have a := m 0 1 two_pos one_lt_two; have b := m 1 0 one_lt_two two_pos
        --> a : -(t ^ limbs * G ^ 2) ≤ ev t limbs (cauchy (stateAt 0 p s 0) (mark p s 1)) - val (stateAt 0 p s 0) * val (mark p s 1) ∧ ev t limbs (cauchy (stateAt 0 p s 0) (mark p s 1)) - val (stateAt 0 p s 0) * val (mark p s 1) ≤ t ^ limbs * G ^ 2
        --> b : -(t ^ limbs * G ^ 2) ≤ ev t limbs (cauchy (stateAt 0 p s 1) (mark p s 0)) - val (stateAt 0 p s 1) * val (mark p s 0) ∧ ev t limbs (cauchy (stateAt 0 p s 1) (mark p s 0)) - val (stateAt 0 p s 1) * val (mark p s 0) ≤ t ^ limbs * G ^ 2
        have c := abs_le.1 (le_refl |val (cross p s)|)
        --> c : -|val (cross p s)| ≤ val (cross p s) ∧ val (cross p s) ≤ |val (cross p s)|
        exact abs_le.2 ⟨by linarith [a.1, b.2, c.2], by linarith [a.2, b.1, c.1]⟩
      have swap (n a b c d) : |a| * |wronskian p n c d| ≤ |c| * |wronskian p n a b| + weight p n * |b * c - a * d| := by
        have : a * wronskian p n c d = c * wronskian p n a b + (hop ^ 2) ^ n * y p n * (b * c - a * d) := by
          unfold wronskian; /-> ⊢ a * ((hop ^ 2) ^ n * (c * y p (n + 1) - d * y p n)) = c * ((hop ^ 2) ^ n * (a * y p (n + 1) - b * y p n)) + … -/ ring
        grw [← abs_mul, this, abs_add_le, abs_mul, abs_mul, abs_mul, abs_pow, abs_sq, weight,
          ← abs_nonneg (y p (n + 1)), zero_add]
      refine (lt_of_mul_lt_mul_left (lt_of_le_of_lt ?_ (f4 s hs p hp)) (abs_nonneg _)).le
      --> ⊢ |∑ j ∈ range limbs, stateAt 0 p s 0 j * t ^ j| * … ≤ |marked p s 0| * (budget p (s + 1) + ∑ k ∈ range 16, 2 * rounding s * weight p (mode (256 * (16 * s + k)))) + weight p (mode (4096 * s)) * (|∑ j ∈ range limbs, cross p s j * t ^ j| + 2 * (t ^ limbs * G ^ 2))
      exact (swap _ (val (stateAt 0 p s 0)) (val (stateAt 0 p s 1)) _ _).trans (add_le_add
        (mul_le_mul_of_nonneg_left h (abs_nonneg _)) (mul_le_mul_of_nonneg_left x (by unfold weight; /-> ⊢ 0 ≤ (hop ^ 2) ^ mode (4096 * s) * (|y p (mode (4096 * s) + 1)| + |y p (mode (4096 * s))|) -/ positivity)))
  simpa [miss, mode, marked, mark, f0, add_mul, sum_add_distrib, z] using this 0 (Nat.zero_le _)

/-! ## 4. The width, and its comparison with two decimals -/

theorem width_enclosure (F : Facts) : |band 1 - band 0 - val width / scale| ≤ 4 * delta := by
  have e : (2 * hop - z 1) / scale = (2 * hop - z 0) / scale + val width / scale := by
    simp [z, zLimb, val, ev, sub_mul]; /-> ⊢ (2 * hop - (∑ x ∈ range limbs, datum 0 x * t ^ x - ∑ x ∈ range limbs, width x * t ^ x)) / scale = (2 * hop - ∑ x ∈ range limbs, datum 0 x * t ^ x) / scale + (∑ j ∈ range limbs, width j * t ^ j) / scale -/ ring
  have h (p hp) := wave_trial (p := p) F hp (miss_le F hp)
  --> h : ∀ p < 2, Trial p ((2 * hop - z p) / scale) delta (wave p)
  exact width_near (h 0 two_pos) (e ▸ h 1 one_lt_two) delta_pos.le (depth_eq ▸ F.2.1.1) (e ▸ F.2.1.2)

/-- The natural number behind a real literal, so that the kernel can compute with it. -/
def AsNat (x : ℝ) := {n : ℕ // x = n}

def AsNat.lit (n : ℕ) [n.AtLeastTwo] : AsNat (OfNat.ofNat n) := ⟨n, rfl⟩
def AsNat.zero : AsNat 0 := ⟨0, Nat.cast_zero.symm⟩
def AsNat.one : AsNat 1 := ⟨1, Nat.cast_one.symm⟩
def AsNat.choice {j k : ℕ} {x y : ℝ} (a : AsNat x) (b : AsNat y) : AsNat (if j < k then x else y) :=
  ⟨bif Nat.blt j k then a.1 else b.1, by by_cases h : j < k <;> simp [Bool.cond_eq_ite, h, ← a.2, ← b.2]⟩

def widthNat (j : ℕ) : AsNat (width j) := by
  delta width
  with_reducible repeat first | apply AsNat.choice | exact .zero | exact .one | apply AsNat.lit

def scaleNat : AsNat scale := by
  delta scale
  --> ⊢ AsNat 2
  with_reducible first | exact .one | apply AsNat.lit

def horner (b : ℕ) (f : ℕ → ℕ) (n : ℕ) : ℕ := n.rec 0 fun j x => (x + f j) * b

/-- `lo / T ≤ W / (S P) - 4 / A` and `W / (S P) + 4 / A < hi / T`. -/
def between (lo hi T W S P A : ℕ) : Bool :=
  Nat.ble ((lo * A + 4 * T) * (S * P)) (W * A * T) && Nat.blt ((W * A + 4 * (S * P)) * T) (hi * A * (S * P))

def base : ℕ := Nat.pow 2 8128

set_option exponentiation.threshold 8128 in
theorem conclude {lo hi e : ℕ} (h : between lo hi (10 ^ e) (horner base (fun j => (widthNat j).1) limbs) scaleNat.1
    (base ^ limbs) (2 ^ accuracy)) (F : Facts) :
    Claim (OfScientific.ofScientific lo true e) ∧ ¬Claim (OfScientific.ofScientific hi true e) := by
  have dec (m : ℕ) : (OfScientific.ofScientific m true e : ℝ) = m / 10 ^ e := by
    rw [NNRatCast.ofScientific_eq_ite]; /-> ⊢ ↑(if true = true then NNRat.divNat m (10 ^ e) else ↑(m * 10 ^ e)) = ↑m / 10 ^ e -/ simp
  have hb : (base : ℝ) = B := by rw [B]; /-> ⊢ ↑base = 2 ^ 8128 -/ exact Nat.cast_pow 2 8128
  have b0 := one_pos.trans_le one_le_B
  --> b0 : 0 < B
  have hw (n) : (horner base (fun j => (widthNat j).1) n : ℝ) = ev t n width * B ^ n := by
    induction n with
    --> ⊢ ↑(horner base (fun j => ↑(widthNat j)) 0) = ev t 0 width * B ^ 0
    | zero => simp [horner, ev]
    | succ n ih =>
      --> ih : ↑(horner base (fun j => ↑(widthNat j)) n) = ev t n width * B ^ n
      --> ⊢ ↑(horner base (fun j => ↑(widthNat j)) (n + 1)) = ev t (n + 1) width * B ^ (n + 1)
      have step (b f) : horner b f (n + 1) = (horner b f n + f n) * b := rfl
      rw [step, Nat.cast_mul, Nat.cast_add, ih, hb, ← (widthNat n).2, ev, ev, sum_range_succ, t, one_div_pow]
      --> ⊢ ((∑ j ∈ range n, width j * (1 / B) ^ j) * B ^ n + width n) * B = (∑ x ∈ range n, width x * (1 / B) ^ x + width n * (1 / B ^ n)) * B ^ (n + 1)
      field_simp; /-> ⊢ B * B ^ n * ((∑ x ∈ range n, width x * (1 / B) ^ x) * B ^ n + width n) = ((∑ x ∈ range n, width x * (1 / B) ^ x) * B ^ n + width n) * B ^ (n + 1) -/ ring
  have s0 := F.1.1
  --> s0 : 0 < scale
  simp only [between, Bool.and_eq_true, Nat.ble_eq, Nat.blt_eq, ← Nat.cast_le (α := ℝ), ← Nat.cast_lt (α := ℝ)] at h
  --> h : ↑((lo * 2 ^ accuracy + 4 * 10 ^ e) * (↑scaleNat * base ^ limbs)) ≤ ↑(horner base (fun j => ↑(widthNat j)) limbs * 2 ^ accuracy * 10 ^ e) ∧ ↑((horner base (fun j => ↑(widthNat j)) limbs * 2 ^ accuracy + 4 * (↑scaleNat * base ^ limbs)) * 10 ^ e) < ↑(hi * 2 ^ accuracy * (↑scaleNat * base ^ limbs))
  push_cast [hw, hb, ← scaleNat.2] at h
  --> h : (↑lo * 2 ^ accuracy + 4 * 10 ^ e) * (scale * B ^ limbs) ≤ ev t limbs width * B ^ limbs * 2 ^ accuracy * 10 ^ e ∧ (ev t limbs width * B ^ limbs * 2 ^ accuracy + 4 * (scale * B ^ limbs)) * 10 ^ e < ↑hi * 2 ^ accuracy * (scale * B ^ limbs)
  obtain ⟨a, b⟩ := abs_le.1 (width_enclosure F)
  --> a : -(4 * delta) ≤ band 1 - band 0 - val width / scale
  --> b : band 1 - band 0 - val width / scale ≤ 4 * delta
  have p0 := pow_pos b0 limbs
  --> p0 : 0 < B ^ limbs
  have c : lo / 10 ^ e + 4 * delta ≤ val width / scale := by
    rw [delta, val]; field_simp; /-> ⊢ (↑lo * 2 ^ accuracy + 10 ^ e * 4) * scale ≤ 10 ^ e * 2 ^ accuracy * ev t limbs width -/ exact le_of_mul_le_mul_right (by linarith [h.1]) p0
  have d : val width / scale + 4 * delta < hi / 10 ^ e := by
    rw [delta, val]; field_simp; /-> ⊢ (ev t limbs width * 2 ^ accuracy + scale * 4) * 10 ^ e < scale * 2 ^ accuracy * ↑hi -/ exact lt_of_mul_lt_mul_right (by linarith [h.2]) p0.le
  simp only [Claim, dec, not_le]
  --> ⊢ ↑lo / 10 ^ e ≤ band 1 - band 0 ∧ band 1 - band 0 < ↑hi / 10 ^ e
  constructor <;> linarith only [a, b, c, d]

end Width
end

theorem main : Facts → Claim (0.001851534198599909764764…(1350002 characters)) ∧ ¬Claim (0.001851534198599909764764…(1350002 characters)) :=
  Width.conclude (by decide +kernel)
```
